# CHLiN: potential at nucleus: bounds proved in Lean

## Problem

I want rigorous lower and upper bounds on the electrons' Coulomb potential at one nucleus in the ground state of a model transition state for passing a hydrogen atom from LiH to CN. That is the mean of Σ 1/rᵢ, a positive number, where rᵢ is electron i's distance from the hydrogen nucleus at (0, 0, -1.921), in atomic units. The Hamiltonian is the nonrelativistic Coulomb one, with fixed point nuclei, whose positions the Lean file below gives in bohr. If the lowest level is degenerate, I want the least value over its real wave functions.

## Result

The exact value is between 3.1406 and 13.3277. The bounds differ by 76% of the upper one.

## The claim in Lean 4

```lean
import Mathlib

open MeasureTheory

abbrev Space := EuclideanSpace ℝ (Fin 3)

/-- `N` quantum particles: their masses, their potential energy, and a condition on their wave function. -/
structure Particles (N : ℕ) where
  mass : Fin N → ℝ
  potential : (Fin N → Space) → ℝ
  Allowed : ((Fin N → Space) → ℝ) → Prop

def Particles.IsState {N : ℕ} (S : Particles N) (ψ : (Fin N → Space) → ℝ) : Prop :=
  ContDiff ℝ (⊤ : ℕ∞) ψ ∧ HasCompactSupport ψ ∧ S.Allowed ψ ∧ ∫ x, ψ x ^ 2 = 1

noncomputable def kinetic {N : ℕ} (mass : Fin N → ℝ) (ψ : (Fin N → Space) → ℝ)
    (x : Fin N → Space) : ℝ :=
  ∑ i, ∑ k, fderiv ℝ ψ x (Pi.single i (EuclideanSpace.single k 1)) ^ 2 / (2 * mass i)

noncomputable def Particles.energy {N : ℕ} (S : Particles N) (ψ : (Fin N → Space) → ℝ) : ℝ :=
  ∫ x, (kinetic S.mass ψ x + S.potential x * ψ x ^ 2)

noncomputable def Particles.groundEnergy {N : ℕ} (S : Particles N) : ℝ :=
  sInf (S.energy '' {ψ | S.IsState ψ})

/-- The Pauli principle for electrons, of which the first `up` have spin up and the rest spin down. -/
def Pauli {N : ℕ} (up : ℕ) (ψ : (Fin N → Space) → ℝ) : Prop :=
  ∀ i j : Fin N, i ≠ j → (i.val < up ↔ j.val < up) → ∀ x, ψ (x ∘ Equiv.swap i j) = -ψ x

/-- The Coulomb energy of electrons at `x`, among nuclei given as (charge, position). -/
noncomputable def coulomb {N : ℕ} (nuclei : List (ℝ × Space)) (x : Fin N → Space) : ℝ :=
  ∑ i, ((∑ j ∈ Finset.Iio i, 1 / ‖x i - x j‖) - (nuclei.map fun n => n.1 / ‖x i - n.2‖).sum)

/-- The Coulomb repulsion of the nuclei, with each pair counted once. -/
noncomputable def nuclearRepulsion : List (ℝ × Space) → ℝ
  | [] => 0
  | n :: rest => (rest.map fun m => n.1 * m.1 / ‖n.2 - m.2‖).sum + nuclearRepulsion rest

/-- `N` electrons, `up` of them with spin up, among fixed nuclei. -/
noncomputable def molecule (N up : ℕ) (nuclei : List (ℝ × Space)) : Particles N where
  mass _ := 1
  potential x := coulomb nuclei x + nuclearRepulsion nuclei
  Allowed := Pauli up

/-- The same particles, with a further condition on their wave function. -/
def Particles.restrict {N : ℕ} (S : Particles N) (P : ((Fin N → Space) → ℝ) → Prop) : Particles N :=
  { S with Allowed := fun ψ => S.Allowed ψ ∧ P ψ }

/-- The same particles, with `V` added to their potential energy. -/
def Particles.perturb {N : ℕ} (S : Particles N) (V : (Fin N → Space) → ℝ) : Particles N :=
  { S with potential := fun x => S.potential x + V x }

/-- The energy levels, by the min-max principle. They are counted from 0, with multiplicity. -/
noncomputable def Particles.level {N : ℕ} (S : Particles N) (k : ℕ) : ℝ :=
  sInf {E | ∃ ψ : Fin (k + 1) → (Fin N → Space) → ℝ, ∀ c : Fin (k + 1) → ℝ, ∑ a, c a ^ 2 = 1 →
    S.IsState (∑ a, c a • ψ a) ∧ S.energy (∑ a, c a • ψ a) ≤ E}

noncomputable def mean {N : ℕ} (f ψ : (Fin N → Space) → ℝ) : ℝ :=
  ∫ x, f x * ψ x ^ 2

/-- The value of `A` in the ground state, or its least value if there are several: the lower limit of
`A ψ` as the energy of `ψ` tends to the lowest. -/
noncomputable def Particles.groundValue {N : ℕ} (S : Particles N) (A : ((Fin N → Space) → ℝ) → ℝ) : ℝ :=
  sSup {a | ∃ ε > 0, ∀ ψ, S.IsState ψ → S.energy ψ ≤ S.groundEnergy + ε → a ≤ A ψ}

noncomputable def nuclei : List (ℝ × Space) :=
  [(3, !₂[0, 0, -5.657]), (1, !₂[0, 0, -1.921]), (6, !₂[0, 0, 2.648]),
   (7, !₂[0, 0, 0.43])]

noncomputable def quantity : ℝ :=
  (molecule 17 9 nuclei).groundValue (mean fun x => ∑ i, 1 / ‖x i - !₂[0, 0, -1.921]‖)

def Claim (bound : ℝ) : Prop :=
  bound ≤ quantity
```

## Numerical facts

These assertions were checked in ball arithmetic. The proof assumes them, as the proposition `Facts` about exact real numbers, with their definitions in the namespace `Numerics`. A body of `...` stands for an array in the certificate.

```python
bits = 128
def ng()->Nat: ...
def gs(a:Nat)->Real: ...
def gp(a:Nat,k:Nat)->Real: ...
def c0(i:Nat,a:Nat)->Real: ...
def eU()->Real: ...
def ga(s:Real,q:Real)->Real:
    return exp(-q/s)/sqrt(pi*s)**3
def FF(s:Real,q:Real)->Real:
    return 2/sqrt(pi*s)*boys(0,q/s)
def F2(s:Real,q:Real)->Real:
    return erf(sqrt(q)/sqrt(s))/sqrt(q) if 0.00123<q and 0<s else FF(s,q)
def zn(t:Nat)->Real:
    return -5.657 if t==0 else -1.921 if t==1 else 2.648 if t==2 else 0.43
def Z0(t:Nat)->Real:
    return real(3) if t==0 else real(1) if t==1 else real(6) if t==2 else real(7)
# Trial determinant
def gq(a:Nat,b:Nat)->Real:
    return sum((gp(a,k)-gp(b,k))**2 for k in range(3))
@table(ng(),ng())
def ov(a:Nat,b:Nat)->Real:
    return ga(gs(a)+gs(b),gq(a,b))
@table(ng(),ng())
def ps(a:Nat,b:Nat)->Real:
    return gs(a)*gs(b)/(gs(a)+gs(b))
@table(ng(),ng(),3)
def pc(a:Nat,b:Nat,k:Nat)->Real:
    return (gs(b)*gp(a,k)+gs(a)*gp(b,k))/(gs(a)+gs(b))
@table(17,ng())
def c1(i:Nat,c:Nat)->Real:
    return c0(i,c)-sum(sum(c0(i,a)*c1(j,b)*ov(a,b) for a in range(ng()) for b in range(ng()))/sum(c1(j,a)*c1(j,b)*ov(a,b) for a in range(ng()) for b in range(ng()))*c1(j,c) if i//9==j//9 else 0 for j in range(i))
@table(17)
def n1(i:Nat)->Real:
    return sum(c1(i,a)*c1(i,b)*ov(a,b) for a in range(ng()) for b in range(ng()))
@table(17,ng())
def c2(i:Nat,a:Nat)->Real:
    return c1(i,a)/sqrt(n1(i))
@table(ng(),ng())
def hc(a:Nat,b:Nat)->Real:
    return sum(ov(a,b)*(2/gs(a)/gs(b))*(ps(a,b)/2+(pc(a,b,k)-gp(a,k))*(pc(a,b,k)-gp(b,k))) for k in range(3))-sum(Z0(t)*(ov(a,b)*FF(ps(a,b),pc(a,b,0)**2+pc(a,b,1)**2+(pc(a,b,2)-zn(t))**2)) for t in range(4))
def eri(a:Nat,b:Nat,c:Nat,d:Nat)->Real:
    return ov(a,b)*ov(c,d)*F2(ps(a,b)+ps(c,d),sum((pc(a,b,k)-pc(c,d,k))*(pc(a,b,k)-pc(c,d,k)) for k in range(3)))
@table(2,ng(),ng())
def dm(s:Nat,a:Nat,b:Nat)->Real:
    return sum(c2(i,a)*c2(i,b) if i//9==s else 0 for i in range(17))
assert all(0<gs(a) for a in range(ng())) and all(0<n1(i) for i in range(17)) and show(sum(c2(i,a)*c2(i,b)*hc(a,b) for i in range(17) for a in range(ng()) for b in range(ng()))+sum(((dm(0,a,b)+dm(1,a,b))*(dm(0,c,d)+dm(1,c,d))-dm(0,a,d)*dm(0,b,c)-dm(1,a,d)*dm(1,b,c))*eri(a,b,c,d) for a in range(ng()) for b in range(ng()) for c in range(ng()) for d in range(ng()))/2)<=eU()
# Lower bounds for two perturbed Hamiltonians p
def nr()->Nat: ...
def nz()->Nat: ...
def rr(i:Nat)->Real: ...
def zz(j:Nat)->Real: ...
def lam(p:Nat)->Real: ...
def mu(p:Nat)->Real: ...
def nb(p:Nat)->Nat: ...
def bc(p:Nat,t:Nat)->Real: ...
def bs(p:Nat,t:Nat)->Real: ...
def bz(p:Nat,t:Nat)->Real: ...
def sl(p:Nat,i:Nat,j:Nat)->Real: ...
def ZZ(p:Nat,t:Nat)->Real:
    return Z0(t)+(lam(p) if t==1 else 0)
@table(2,nr(),nz())
def sw(p:Nat,i:Nat,j:Nat)->Real:
    return exp(sl(p,i,j)/20)
@table(nr())
def wr(i:Nat)->Real:
    return (rr(i+1)**2-rr(i)**2)/2
@table(nr())
def qm(i:Nat)->Real:
    return (rr(i+1)**2+rr(i)**2)/2
def hz(j:Nat)->Real:
    return zz(j+1)-zz(j)
def zm(j:Nat)->Real:
    return (zz(j+1)+zz(j))/2
def q0(i:Nat,j:Nat,z:Real)->Real:
    return qm(i)+(zm(j)-z)**2
def lo(i:Nat,j:Nat,z:Real)->Real:
    return sqrt(rr(i)**2+max(0,max(zz(j)-z,z-zz(j+1)))**2+0.0000005**2)
def hi(i:Nat,j:Nat,z:Real)->Real:
    return sqrt(rr(i+1)**2+max((zz(j)-z)**2,(zz(j+1)-z)**2)+0.0000005**2)
def nB(Z:Real,l:Real,h:Real,q:Real)->Real:
    return Z/(l*h*(l+h)) if 0<=Z else Z/(2*sqrt(q)**3)
def nA(Z:Real,l:Real,h:Real,q:Real)->Real:
    return nB(Z,l,h,q)*(q-l*l-l*h-h*h if 0<=Z else -2*q)
def FD(s:Real,q:Real)->Real:
    return -2/sqrt(pi*s)*boys(1,q/s)/s
def tN(p:Nat,i:Nat,j:Nat,t:Nat)->Real:
    return nB(ZZ(p,t),lo(i,j,zn(t)),hi(i,j,zn(t)),q0(i,j,zn(t))+0.0000005**2)
@table(2,nr(),nz(),max(nb(0),nb(1)))
def tF(p:Nat,i:Nat,j:Nat,t:Nat)->Real:
    return F2(sw(p,i,j)+bs(p,t),q0(i,j,bz(p,t))) if t<nb(p) else 0
def tG(p:Nat,i:Nat,j:Nat,t:Nat)->Real:
    s=sw(p,i,j)+bs(p,t)
    q=q0(i,j,bz(p,t))
    return bc(p,t)*((2/sqrt(pi*s)*exp(-(q/s))-tF(p,i,j,t))/(2*q))
def tE(p:Nat,i:Nat,j:Nat,t:Nat)->Real:
    return bc(p,t)*FD(sw(p,i,j)+bs(p,t),q0(i,j,bz(p,t)))
@table(2,nr(),nz())
def vA(p:Nat,i:Nat,j:Nat)->Real:
    return sum(nA(ZZ(p,t),lo(i,j,zn(t)),hi(i,j,zn(t)),q0(i,j,zn(t))+0.0000005**2) for t in range(4))+sum(bc(p,t)*tF(p,i,j,t) for t in range(nb(p)))-FF(sw(p,i,j)+sw(p,i,j),0)/2-mu(p)
@table(2,nr(),nz())
def vB(p:Nat,i:Nat,j:Nat)->Real:
    return sum(tN(p,i,j,t) for t in range(4))+sum(tG(p,i,j,t) for t in range(nb(p)))
def vC(p:Nat,i:Nat,j:Nat)->Real:
    return sum(tN(p,i,j,t)*(2*(zm(j)-zn(t))) for t in range(4))+sum(tG(p,i,j,t)*(2*(zm(j)-bz(p,t))) for t in range(nb(p)))
def vM(p:Nat,i:Nat,j:Nat)->Real:
    return vA(p,i,j)+min(vB(p,i,j),0)*hz(j)**2/4
@table(2,nr(),nz())
def osc(p:Nat,i:Nat,j:Nat)->Real:
    return abs(vB(p,i,j))*wr(i)+abs(vC(p,i,j))*(hz(j)/2)
def eta(p:Nat,i:Nat,j:Nat)->Real:
    h=(rr(i+1)-rr(i))**2+hz(j)**2
    return max(vM(p,i,j)-osc(p,i,j),1/(h+sqrt(h/12*min(45,0.5+0.7*abs(vM(p,i,j))))/(osc(p,i,j)+0.000000001)))
def KK(p:Nat,i:Nat,j:Nat)->Real:
    return max(0,eta(p,i,j)+osc(p,i,j)-vM(p,i,j))
@table(2,nr(),nz())
def kr(p:Nat,i:Nat,j:Nat)->Real:
    return 0.4999-KK(p,i,j)*(rr(i+1)-rr(i))**2/6
@table(2,nr(),nz())
def kz(p:Nat,i:Nat,j:Nat)->Real:
    return 0.4999-KK(p,i,j)*hz(j)**2/6
def dg(p:Nat,i:Nat,j:Nat)->Real:
    return wr(i)*hz(j)*(vM(p,i,j)-osc(p,i,j)**2/eta(p,i,j))
def cf(i:Nat,j:Nat)->Real:
    return 0.4999*(wr(i)*hz(j)/qm(i))
def cr(p:Nat,i:Nat,j:Nat)->Real:
    return (rr(i+1)*hz(j))**2/(wr(i)*hz(j)/(2*kr(p,i,j))+wr(i+1)*hz(j)/(2*kr(p,i+1,j))) if i+1<nr() else 0
def cz(p:Nat,i:Nat,j:Nat)->Real:
    return wr(i)**2/(wr(i)*hz(j)/(2*kz(p,i,j))+wr(i)*hz(j+1)/(2*kz(p,i,j+1))) if j+1<nz() else 0
assert 0<nr() and 0<nz() and rr(0)==0 and 4000<=rr(nr()) and zz(0)<=-4000 and 4000<=zz(nz()) and all(0<=rr(i) and rr(i)<rr(i+1) for i in range(nr())) and all(zz(j)<zz(j+1) for j in range(nz()))
assert all(all(0<=bc(p,t) and 0<bs(p,t) for t in range(nb(p))) and sum(abs(ZZ(p,t)) for t in range(4))<=50 and FF(sw(p,0,0)+sw(p,0,0),0)/2+mu(p)<=-0.014 and all(0<eta(p,i,j) and 0<kr(p,i,j) and 0<kz(p,i,j) for i in range(nr()) for j in range(nz())) for p in range(2))
# Layer-by-layer certificate
def dp()->Nat: ...
def nk(p:Nat,m:Nat)->Nat: ...
def ko(p:Nat,m:Nat)->Nat: ...
def qo(p:Nat,m:Nat)->Nat: ...
def spl(a:Nat,i:Nat)->Real: ...
def gd(k:Nat,i:Nat,j:Nat)->Real: ...
def qd(t:Nat,j:Nat)->Real: ...
def cd(p:Nat,t:Nat,j:Nat)->Real: ...
def tri(a:Nat,b:Nat)->Nat:
    return a*(a+1)//2+b if b<a else b*(b+1)//2+a
def GG(p:Nat,m:Nat,k:Nat,i:Nat,j:Nat)->Real:
    return wr(i)*hz(j)*sum(gd(ko(p,m)+k,i//4+a,j//4+b)*((i%4 if a==1 else 4-i%4)*(j%4 if b==1 else 4-j%4)) for a in range(2) for b in range(2))/16
def PP(p:Nat,m:Nat,j:Nat,a:Nat,i:Nat)->Real:
    return spl(a,i) if a<dp() else GG(p,m,a-dp(),i,j)
def QQ(p:Nat,m:Nat,j:Nat,a:Nat,b:Nat)->Real:
    return qd(qo(p,m)+tri(a,b),j) if j<nz() else -1 if a==b and dp()<=a else 0
def CC(p:Nat,j:Nat,a:Nat,b:Nat)->Real:
    return cd(p,tri(a,b),j-1) if 0<j and a<dp() and b<dp() else 0
def ee(a:Nat)->Real:
    return real(0) if a<dp() else real(1)
@table(2,nz()-1,nr(),dp())
def CP(p:Nat,j:Nat,i:Nat,a:Nat)->Real:
    return sum(cd(p,tri(a,b),j)*spl(b,i) for b in range(dp()))
assert all(psd(nr(),lambda i,l:(cz(p,i,j) if i==l else 0)-sum(0 if spl(a,i)==0 else spl(a,i)*CP(p,j,l,a) for a in range(dp()))) for p in range(2) for j in range(nz()-1))
def dd(p:Nat,m:Nat)->Nat:
    return dp()+nk(p,m)
def dx()->Nat: ...
@table(2,3,nz(),nr(),dx())
def PT(p:Nat,m:Nat,j:Nat,i:Nat,a:Nat)->Real:
    return PP(p,m,j,a,i) if a<dd(p,m) else 0
@table(2,3,nz(),nr(),dx())
def RT(p:Nat,m:Nat,j:Nat,i:Nat,a:Nat)->Real:
    return sum((CC(p,j,a,b)-QQ(p,m,j+1,a,b))*PT(p,m,j,i,b) for b in range(dd(p,m))) if a<dd(p,m) else 0
def TT(p:Nat,m:Nat,j:Nat,i:Nat,l:Nat)->Real:
    return (dg(p,i,j)+real(m)**2*cf(i,j)+cr(p,i,j)+(0 if i==0 else cr(p,i-1,j)) if i==l else 0)-(2*cr(p,i,j) if i+1==l else 0)
def Muu(p:Nat,m:Nat,j:Nat,i:Nat,l:Nat)->Real:
    return TT(p,m,j,i,l)+sum(0 if PT(p,m,j,i,a)==0 else PT(p,m,j,i,a)*RT(p,m,j,l,a) for a in range(dd(p,m)))
def Myu(p:Nat,m:Nat,j:Nat,a:Nat,i:Nat)->Real:
    return sum(-2*(CC(p,j,a,b)+ee(a)*QQ(p,m,j+1,a,b))*PT(p,m,j,i,b) for b in range(dd(p,m)))
def Myy(p:Nat,m:Nat,j:Nat,a:Nat,b:Nat)->Real:
    return CC(p,j,a,b)+QQ(p,m,j,a,b)-ee(a)*ee(b)*QQ(p,m,j+1,a,b)
assert all(psd(nr()+dd(p,m),lambda i,l:(Muu(p,m,j,i,l) if l<nr() else 0) if i<nr() else (Myu(p,m,j,i-nr(),l) if l<nr() else Myy(p,m,j,i-nr(),l-nr()))) for p in range(2) for m in range(3) for j in range(nz()))
def gn(p:Nat,m:Nat,k:Nat)->Real:
    return sum(GG(p,m,k,i,j)**2/(wr(i)*hz(j)) for i in range(nr()) for j in range(nz()))
def bE(p:Nat)->Real:
    return sum(bc(p,t)*bc(p,u)*FF(bs(p,t)+bs(p,u),(bz(p,t)-bz(p,u))**2) for t in range(nb(p)) for u in range(nb(p)))/2
def eL(p:Nat)->Real:
    return 17*mu(p)-bE(p)-2*sum(gn(p,(m+1)//2,k) for m in range(3) for k in range(nk(p,(m+1)//2)))
assert lam(0)<0 and 0<lam(1) and 3.1406<show((eU()-eL(0))/lam(0)) and show((eU()-eL(1))/lam(1))<13.3277
assert all(nk(p,2)==0 for p in range(2))
```

The certificate's arrays, by value or by size: mu = [-0.02, -1.4722936815603835]; nb = [34, 52]; bc: 2 × 99; bs: 2 × 99; bz: 2 × 99; sl: 2 × 228 × 1042; cd: 2 × 190 × 1041; gs: 67; gp: 67 × 3; c0: 17 × 67; ng = 67; eU = -129.8405; nr = 228; nz = 1042; rr: 229; zz: 1043; lam = [-10.5, 3.2]; dp = 19; nk = [[5, 1, 0], [7, 2, 0]]; ko = [[0, 5, 6], [6, 13, 15]]; qo = [[0, 300, 510], [700, 1051, 1282]]; spl: 19 × 228; gd: 15 × 58 × 262; qd: 1472 × 1042; dx = 26.

The calls to `show` printed:

```text
[-129.8405699053136244373471 +/- 4.73e-5]
[3.140686699085076035253900 +/- 2.46e-25]
[13.32766709695691538846067 +/- 1.25e-24]
```

## Proof

Comments that start with `-->` or `/->` are Lean's own output: what is new in the first goal and its hypotheses before the next tactic, apart from very long entries. In them, … is a subterm that hasn't changed since that goal or hypothesis was last shown.

```lean
open MeasureTheory Numerics Real Finset
noncomputable section
def HI {X} [MeasureSpace X] (f : X → ℝ) (v : ℝ) : Prop := Integrable f ∧ ∫ x, f x = v
section
variable {X Y : Type} [MeasureSpace X] [MeasureSpace Y] {f g : X → ℝ} {v w : ℝ}
lemma HI.cg (h : HI f v) (a : ∀ x, f x = g x) (b : v = w) : HI g w := by rwa [← funext a, ← b]
lemma HI.add (h : HI f v) (k : HI g w) : HI (fun x => f x + g x) (v+w) := ⟨h.1.add k.1, by rw [integral_add h.1 k.1, h.2, k.2]⟩
lemma HI.sub (h : HI f v) (k : HI g w) : HI (fun x => f x - g x) (v-w) := ⟨h.1.sub k.1, by rw [integral_sub h.1 k.1, h.2, k.2]⟩
lemma HI.mul (h : HI f v) (c : ℝ) : HI (fun x => c * f x) (c*v) := ⟨h.1.const_mul c, by rw [integral_const_mul, h.2]⟩
lemma HI.sum {ι} (s : Finset ι) {f : ι → X → ℝ} {v : ι → ℝ} (h : ∀ i ∈ s, HI (f i) (v i)) : HI (fun x => ∑ i ∈ s, f i x) (∑ i ∈ s, v i) := …  -- left out, as it's much like another proof
lemma HI.le (h : HI f v) (k : HI g w) (a : ∀ x, f x ≤ g x) : v ≤ w := h.2 ▸ k.2 ▸ integral_mono h.1 k.1 a
lemma HI.lea (h : HI f v) (k : HI g w) (a : ∀ᵐ x, f x ≤ g x) : v ≤ w := h.2 ▸ k.2 ▸ integral_mono_ae h.1 k.1 a
lemma HI.nn (h : HI f v) (a : ∀ x, 0 ≤ f x) : 0 ≤ v := h.2 ▸ integral_nonneg a
lemma HI.of (h : Integrable f) : HI f (∫ x, f x) := ⟨h, rfl⟩
lemma HI.ne (h : ∫ x, f x = v) (k : v ≠ 0) : HI f v := ⟨.of_integral_ne_zero (h ▸ k), h⟩
lemma HI.comp (h : HI f v) {e : Y ≃ᵐ X} (m : MeasurePreserving e) : HI (fun y => f (e y)) v :=
  ⟨m.integrable_comp_of_integrable h.1, (m.integral_comp' f).trans h.2⟩
lemma HI.prod [SigmaFinite (volume : Measure X)] [SigmaFinite (volume : Measure Y)] {g : Y → ℝ} (h : HI f v) (k : HI g w) : HI (fun p : X × Y => f p.1 * g p.2) (v*w) :=
  ⟨h.1.mul_prod k.1, h.2 ▸ k.2 ▸ integral_prod_mul f g⟩
lemma HI.pi [SigmaFinite (volume : Measure X)] {n} {f : Fin n → X → ℝ} {v : Fin n → ℝ} (h : ∀ i, HI (f i) (v i)) : HI (fun x : Fin n → X => ∏ i, f i (x i)) (∏ i, v i) := …  -- left out, as it's much like another proof
end
def g1 (s x : ℝ) := exp (-x^2/s) / √(π*s)
@[fun_prop] lemma g1c (s) : Continuous (g1 s) := by unfold g1; fun_prop
lemma g1i {s} (h : 0<s) (a) : HI (fun x => g1 s (x-a)) 1 := by
  refine .ne ?_ one_ne_zero
  --> ⊢ ∫ (x : ℝ), g1 s (x - a) = 1
  rw [integral_sub_right_eq_self (g1 s)]
  --> ⊢ ∫ (x : ℝ), g1 s x ∂volume = 1
  simp only [g1, integral_div, show ∀ x : ℝ, -x^2/s = -s⁻¹*x^2 from fun x => by ring, integral_gaussian, div_inv_eq_mul]
  --> ⊢ √(π * s) / √(π * s) = 1
  exact div_self (by positivity)
lemma g1m {s t} (h : 0<s) (k : 0<t) (a b x) : g1 s (x-a) * g1 t (x-b) = g1 (s+t) (a-b) * g1 (s*t/(s+t)) (x-(t*a+s*b)/(s+t)) := by
  simp only [g1, div_mul_div_comm, ← exp_add]
  rw [← sqrt_mul (by positivity), ← sqrt_mul (by positivity)]
  congr 2 <;> field_simp; ring
lemma g1o {s t} (h : 0<s) (k : 0<t) (a b) : HI (fun x => g1 s (x-a) * g1 t (x-b)) (g1 (s+t) (a-b)) :=
  ((g1i (by positivity) _).mul _).cg (fun x => (g1m h k a b x).symm) (mul_one _)
lemma g1q {s} (h : 0<s) (p a b) : HI (fun x => (x-a)*(x-b)*g1 s (x-p)) (s/2+(p-a)*(p-b)) := by
  have I (n : ℕ) : Integrable fun x => x^n*g1 s x := by
    refine ((integrable_rpow_mul_exp_neg_mul_sq (inv_pos.2 h) (s:=n) (by linarith [n.cast_nonneg (α:=ℝ)])).div_const √(π*s)).congr (.of_forall fun x => ?_)
    --> x : ℝ  ⊢ (fun x => x ^ ↑n * rexp (-s⁻¹ * x ^ 2) / √(π * s)) x = (fun x => x ^ n * g1 s x) x
    simp only [g1, rpow_natCast]; /-> ⊢ x ^ n * rexp (-s⁻¹ * x ^ 2) / √(π * s) = x ^ n * (rexp (-x ^ 2 / s) / √(π * s)) -/ ring_nf
  let c := 2*p-a-b
  have J : Integrable fun x => (s/2-x^2-c*x)*g1 s x := ((((HI.of (I 0)).mul (s/2)).sub (.of (I 2))).sub ((HI.of (I 1)).mul c) |>.cg (fun x => by ring) rfl).1
  have K : HI (fun x => (s/2-x^2-c*x)*g1 s x) 0 := ⟨J, integral_eq_zero_of_hasDerivAt_of_integrable (f:=fun x => s/2*((x+c)*g1 s x)) (fun x => by
    --> x : ℝ  ⊢ HasDerivAt (fun x => s / 2 * ((x + c) * g1 s x)) ((s / 2 - x ^ 2 - c * x) * g1 s x) x
    refine ((((hasDerivAt_id' x).add_const c).fun_mul ((((hasDerivAt_pow 2 x).fun_neg.div_const s).exp).div_const √(π*s))).const_mul (s/2)).congr_deriv ?_
    --> ⊢ s / 2 * (1 * (rexp (-x ^ 2 / s) / √(π * s)) + (x + c) * (rexp (-x ^ 2 / s) * (-(↑2 * x ^ (2 - 1)) / s) / √(π * s))) = (s / 2 - x ^ 2 - c * x) * g1 s x
    simp only [g1]; norm_num; field_simp; ring) J ((((HI.of (I 1)).add ((HI.of (I 0)).mul c)).mul (s/2)).cg (fun x => by ring) rfl).1⟩
  have L : HI _ _ := ⟨K.1.comp_sub_right p, (integral_sub_right_eq_self (fun x => (s/2-x^2-c*x)*g1 s x) p).trans K.2⟩
  --> L : HI (fun t => (s / 2 - (t - p) ^ 2 - c * (t - p)) * g1 s (t - p)) 0
  exact (((g1i h p).mul (s/2+(p-a)*(p-b))).sub L).cg (fun x => by simp only [c]; ring) (by ring)
lemma nsq (x : Space) : ‖x‖^2 = x 0^2+x 1^2+x 2^2 := by simp [EuclideanSpace.norm_sq_eq, Fin.sum_univ_three]
def g3 (s) (a x : Space) := ga s (‖x-a‖^2)
lemma g3e (s a x) : g3 s a x = ∏ k, g1 s (x k-a k) := by
  simp only [g3, ga, nsq, g1, Fin.prod_univ_three, neg_add, add_div, exp_add, PiLp.sub_apply]; ring
lemma gann (s q) : 0 ≤ ga s q := by unfold ga; positivity
lemma HI.sp {f : Fin 3 → ℝ → ℝ} {v : Fin 3 → ℝ} (h : ∀ i, HI (f i) (v i)) : HI (fun x : Space => ∏ i, f i (x i)) (∏ i, v i) :=
  (HI.pi h).comp (EuclideanSpace.volume_preserving_symm_measurableEquiv_toLp (Fin 3))
lemma g3o {s t} (h : 0<s) (k : 0<t) (a b) : HI (fun x => g3 s a x * g3 t b x) (ga (s+t) (‖a-b‖^2)) :=
  (HI.sp fun i => g1o h k (a i) (b i)).cg (by simp [g3e, prod_mul_distrib]) (g3e _ b a).symm
lemma FFe (s q) : FF s q = ∫ t in (0:ℝ)..1, 2/√(π*s)*exp (-(q/s)*t^2) := by simp [FF, boys]
lemma FFp {s} (h : 0<s) (q) : 0 < FF s q := by
  rw [FFe]; exact intervalIntegral.intervalIntegral_pos_of_pos (Continuous.intervalIntegrable (by fun_prop) _ _) (fun _ => by positivity) one_pos
lemma FFu {s} (h : 0<s) (q) : ∫ u in Set.Ioi 0, π*ga (s+u) q = FF s q := …  -- left out, as it's proved elsewhere
lemma Cu {r : ℝ} (h : 0<r) : ∫ u in Set.Ioi 0, π*ga u (r^2) = 1/r := by
  rw [← integral_comp_rpow_Ioi _ (p:=-2) (by norm_num), setIntegral_congr_fun (g:=fun t => 2/√π*exp (-(r^2)*t^2)) measurableSet_Ioi, integral_const_mul, integral_gaussian_Ioi, sqrt_div pi_pos.le, sqrt_sq h.le]
  · field_simp
  · intro t (a : 0<t)
    norm_num [ga, rpow_neg a.le, sqrt_mul pi_pos.le, sqrt_sq a.le, zpow_ofNat]
    field_simp; rw [sq_sqrt pi_pos.le]
lemma tonelli {X Y} [MeasurableSpace X] [MeasurableSpace Y] {μ : Measure X} {ν : Measure Y} [SFinite μ] [SFinite ν] {f : X × Y → ℝ} {g : X → ℝ} (m : Measurable f) (p : ∀ x, 0≤f x) (h : ∀ᵐ x ∂μ, Integrable (fun y => f (x,y)) ν ∧ ∫ y, f (x,y) ∂ν = g x) (k : Integrable g μ) : Integrable f (μ.prod ν) ∧ ∫ x, f x ∂μ.prod ν = ∫ x, g x ∂μ := by
  have I : Integrable f (μ.prod ν) := (integrable_prod_iff m.aestronglyMeasurable).2 ⟨h.mono fun _ a => a.1, k.congr (h.mono fun x a => by simp only [norm_of_nonneg (p _), a.2])⟩
  exact ⟨I, by rw [integral_prod _ I]; exact integral_congr_ae (h.mono fun _ a => a.2)⟩
lemma gconv {s t} (h : 0<s) (k : 0≤t) (a b : Space) : HI (fun x => g3 s a x * ∫ u in Set.Ioi 0, π*ga (t+u) (‖x-b‖^2)) (FF (s+t) (‖a-b‖^2)) := by
  have p : 0<s+t := by positivity
  obtain ⟨I,E⟩ := tonelli (μ:=volume.restrict (Set.Ioi 0)) (ν:=volume) (f:=fun p : ℝ × Space => g3 s a p.2*(π*ga (t+p.1) (‖p.2-b‖^2))) (g:=fun u => π*ga (s+t+u) (‖a-b‖^2)) (by unfold g3 ga; fun_prop) (fun _ => by unfold g3 ga; /-> x✝ : ℝ × Space  ⊢ 0 ≤ rexp (-‖x✝.2 - a‖ ^ 2 / s) / √(π * s) ^ 3 * (π * (rexp (-‖x✝.2 - b‖ ^ 2 / (t + x✝.1)) / √(π * (t + x✝.1)) ^ 3)) -/ positivity)
    (by filter_upwards [ae_restrict_mem measurableSet_Ioi] with u (c : 0<u)
        --> u : ℝ;  c : 0 < u
        --> ⊢ Integrable (fun y => g3 s a y * (π * ga (t + u) (‖y - b‖ ^ 2))) volume ∧ ∫ (y : Space), g3 s a y * (π * ga (t + u) (‖y - b‖ ^ 2)) = π * ga (s + t + u) (‖a - b‖ ^ 2)
        exact ((g3o h (show 0<t+u by positivity) a b).mul π).cg (fun x => by simp only [g3]; ring) (by rw [add_assoc]))
    (.of_integral_ne_zero (by rw [FFu p]; /-> ⊢ FF (s + t) (‖a - b‖ ^ 2) ≠ 0 -/ exact (FFp p _).ne'))
  --> I : Integrable (fun p => g3 s a p.2 * (π * ga (t + p.1) (‖p.2 - b‖ ^ 2))) ((volume.restrict (Set.Ioi 0)).prod volume)
  --> E : ∫ (x : ℝ × Space), g3 s a x.2 * (π * ga (t + x.1) (‖x.2 - b‖ ^ 2)) ∂(volume.restrict (Set.Ioi 0)).prod volume = ∫ (x : ℝ) in Set.Ioi 0, π * ga (s + t + x) (‖a - b‖ ^ 2)
  rw [integral_prod_symm _ I, FFu p] at E
  --> E : ∫ (y : Space), ∫ (x : ℝ) in Set.Ioi 0, g3 s a (x, y).2 * (π * ga (t + (x, y).1) (‖(x, y).2 - b‖ ^ 2)) = FF (s + t) (‖a - b‖ ^ 2)
  exact HI.cg ⟨I.integral_prod_right, E⟩ (fun x => integral_const_mul (g3 s a x) _) rfl
lemma gC {s} (h : 0<s) (a b : Space) : HI (fun x => g3 s a x * (1/‖x-b‖)) (FF s (‖a-b‖^2)) := by
  have H := gconv h le_rfl a b
  --> H : HI (fun x => g3 s a x * ∫ (u : ℝ) in Set.Ioi 0, π * ga (0 + u) (‖x - b‖ ^ 2)) (FF (s + 0) (‖a - b‖ ^ 2))
  simp only [zero_add, add_zero] at H
  --> H : HI (fun x => g3 s a x * ∫ (u : ℝ) in Set.Ioi 0, π * ga u (‖x - b‖ ^ 2)) (FF s (‖a - b‖ ^ 2))
  have e : (fun x => g3 s a x * ∫ u in Set.Ioi 0, π*ga u (‖x-b‖^2)) =ᵐ[volume] fun x => g3 s a x * (1/‖x-b‖) := by
    filter_upwards [volume.ae_ne b] with x c
    --> x : Space;  c : x ≠ b
    --> ⊢ g3 s a x * ∫ (u : ℝ) in Set.Ioi 0, π * ga u (‖x - b‖ ^ 2) = g3 s a x * (1 / ‖x - b‖)
    rw [Cu (norm_pos_iff.2 (sub_ne_zero.2 c))]
  exact ⟨H.1.congr e, (integral_congr_ae e).symm.trans H.2⟩
lemma gE {s t} (h : 0<s) (k : 0<t) (a b : Space) : HI (fun p : Space × Space => g3 s a p.1 * (g3 t b p.2 * (1/‖p.2-p.1‖))) (FF (s+t) (‖a-b‖^2)) := by
  have H := gconv h k.le a b
  --> H : HI (fun x => g3 s a x * ∫ (u : ℝ) in Set.Ioi 0, π * ga (t + u) (‖x - b‖ ^ 2)) (FF (s + t) (‖a - b‖ ^ 2))
  simp only [FFu k] at H
  --> H : HI (fun x => g3 s a x * FF t (‖x - b‖ ^ 2)) (FF (s + t) (‖a - b‖ ^ 2))
  rw [← H.2]
  --> ⊢ HI … (∫ (x : Space), (fun x => g3 s a x * FF t (‖x - b‖ ^ 2)) x)
  exact tonelli (by unfold g3 ga; fun_prop) (fun _ => by unfold g3 ga; positivity) (.of_forall fun x => ((gC k b x).mul (g3 s a x)).cg (fun _ => rfl) (by rw [norm_sub_rev])) H.1
lemma FFpsd {ι} (S : Finset ι) (c s : ι → ℝ) (a : ι → Space) (h : ∀ i ∈ S, 0<s i) : 0 ≤ ∑ i ∈ S, ∑ j ∈ S, c i*c j*FF (s i+s j) (‖a i-a j‖^2) := …  -- left out, as it's proved elsewhere
lemma FFr (s r) : r*FF s (r^2) = ∫ x in -r..r, g1 s x := by
  have e := intervalIntegral.integral_comp_neg (a:=0) (b:=r) (g1 s)
  --> e : ∫ (x : ℝ) in 0..r, g1 s (-x) = ∫ (x : ℝ) in -r..-0, g1 s x
  have f := intervalIntegral.mul_integral_comp_mul_left (a:=0) (b:=1) (f:=g1 s) (c:=r)
  --> f : r * ∫ (x : ℝ) in 0..1, g1 s (r * x) = ∫ (x : ℝ) in r * 0..r * 1, g1 s x
  simp only [show ∀ x, g1 s (-x) = g1 s x by simp [g1], neg_zero, mul_zero, mul_one] at e f
  --> e : ∫ (x : ℝ) in 0..r, g1 s x = ∫ (x : ℝ) in -r..0, g1 s x
  --> f : r * ∫ (x : ℝ) in 0..1, g1 s (r * x) = ∫ (x : ℝ) in 0..r, g1 s x
  rw [← intervalIntegral.integral_add_adjacent_intervals (b:=0) ((g1c s).intervalIntegrable _ _) ((g1c s).intervalIntegrable _ _), ← e, ← f, ← mul_add, ← two_mul, FFe, ← intervalIntegral.integral_const_mul 2]
  --> ⊢ r * ∫ (t : ℝ) in 0..1, 2 / √(π * s) * rexp (-(r ^ 2 / s) * t ^ 2) = r * ∫ (x : ℝ) in 0..1, 2 * g1 s (r * x)
  congr 2; ext t; unfold g1; /-> t : ℝ  ⊢ 2 / √(π * s) * rexp (-(r ^ 2 / s) * t ^ 2) = 2 * (rexp (-(r * t) ^ 2 / s) / √(π * s)) -/ ring_nf
@[simp] lemma F2e (s q) : F2 s q=FF s q := by
  unfold F2; split_ifs with h; swap; /-> h : ¬(123e-5 < q ∧ 0 < s)  ⊢ FF s q = FF s q -/ rfl
  --> h : 123e-5 < q ∧ 0 < s  ⊢ erf (√q / √s) / √q = FF s q
  have Q : 0<q := by linarith [h.1]
  have S := h.2
  --> S : 0 < s
  have f := intervalIntegral.mul_integral_comp_mul_left (a:=0) (b:=1) (f:=fun t => exp (-t^2)) (c:=√q/√s)
  --> f : √q / √s * ∫ (x : ℝ) in 0..1, rexp (-(√q / √s * x) ^ 2) = ∫ (x : ℝ) in √q / √s * 0..√q / √s * 1, rexp (-x ^ 2)
  simp only [mul_zero,mul_one,mul_pow,div_pow,sq_sqrt Q.le,sq_sqrt S.le] at f
  --> f : √q / √s * ∫ (x : ℝ) in 0..1, rexp (-(q / s * x ^ 2)) = ∫ (x : ℝ) in 0..√q / √s, rexp (-x ^ 2)
  rw [Numerics.erf,← f,FF,sqrt_mul pi_pos.le]; simp only [boys,mul_zero,pow_zero,one_mul,neg_mul]; /-> ⊢ 2 / √π * (√q / √s * ∫ (x : ℝ) in 0..1, rexp (-(q / s * x ^ 2))) / √q = 2 / (√π * √s) * ∫ (t : ℝ) in 0..1, rexp (-(q / s * t ^ 2)) -/ field_simp
lemma FFle {s r} (h : 0<s) (k : 0<r) : FF s (r^2) ≤ 1/r := by
  have H := g1i h 0; simp only [sub_zero] at H
  rw [le_div_iff₀' k, FFr, intervalIntegral.integral_of_le (by linarith), ← H.2]
  exact setIntegral_le_integral H.1 (.of_forall fun x => by unfold g1; positivity)
lemma FFt (s q w) : FF s w+FD s w*(q-w) ≤ FF s q := by
  have H (x y) : boys 0 y+(y-x)*boys 1 y ≤ boys 0 x := by
    unfold boys
    rw [← intervalIntegral.integral_const_mul, ← intervalIntegral.integral_add]
    apply intervalIntegral.integral_mono zero_le_one
    --> ⊢ IntervalIntegrable (fun u => u ^ (2 * 0) * rexp (-y * u ^ 2) + (y - x) * (u ^ (2 * 1) * rexp (-y * u ^ 2))) volume 0 1
    any_goals exact Continuous.intervalIntegrable (by fun_prop) _ _
    --> ⊢ (fun u => u ^ (2 * 0) * rexp (-y * u ^ 2) + (y - x) * (u ^ (2 * 1) * rexp (-y * u ^ 2))) ≤ fun u => u ^ (2 * 0) * rexp (-x * u ^ 2)
    intro t; dsimp only
    --> t : ℝ
    --> ⊢ t ^ (2 * 0) * rexp (-y * t ^ 2) + (y - x) * (t ^ (2 * 1) * rexp (-y * t ^ 2)) ≤ t ^ (2 * 0) * rexp (-x * t ^ 2)
    rw [show -x*t^2 = -y*t^2+(y-x)*t^2 by ring, exp_add]
    --> ⊢ … ≤ t ^ (2 * 0) * (rexp (-y * t ^ 2) * rexp ((y - x) * t ^ 2))
    linear_combination exp (-y*t^2) * add_one_le_exp ((y-x)*t^2)
  unfold FF FD; push_cast
  --> ⊢ 2 / √(π * s) * boys 0 (w / s) + -2 / √(π * s) * boys 1 (w / s) / s * (q - w) ≤ 2 / √(π * s) * boys 0 (q / s)
  linear_combination 2/√(π*s)*H (q/s) (w/s)
def ax (z : ℝ) : Space := !₂[0,0,z]
lemma nax (x : Space) (z) : ‖x-ax z‖^2 = x 0^2+x 1^2+(x 2-z)^2 := by simp [nsq, ax]
def pd (u : Space → ℝ) (k : Fin 3) (x : Space) := fderiv ℝ u x (EuclideanSpace.single k 1)
abbrev Cf := Fin 17 → Space
def vn (x : Space) := ∑ t ∈ range 4, Z0 t*(1/‖x-ax (zn t)‖)
lemma coul (x : Cf) : coulomb nuclei x = (∑ i, ∑ j, 1/‖x j-x i‖)/2-∑ i, vn (x i) := by
  unfold coulomb; rw [sum_sub_distrib]; congr 1
  --> ⊢ ∑ x_1, ∑ j < x_1, 1 / ‖x x_1 - x j‖ = (∑ i, ∑ j, 1 / ‖x j - x i‖) / 2
  · have e (i j) : 1/‖x j-x i‖ = (if j< i then 1/‖x i-x j‖ else 0)+(if i<j then 1/‖x j-x i‖ else 0) := by
      rcases lt_trichotomy i j with h|h|h
      --> h : i < j
      · simp [h, h.not_gt]
      --> h : i = j
      · simp [h]
      --> h : j < i
      · simp [h, h.not_gt, norm_sub_rev]
    rw [sum_congr rfl fun i _ => sum_congr rfl fun j _ => e i j]
    --> ⊢ ∑ x_1, ∑ j < x_1, 1 / ‖x x_1 - x j‖ = (∑ i, ∑ j, ((if j < i then 1 / ‖x i - x j‖ else 0) + if i < j then 1 / ‖x j - x i‖ else 0)) / 2
    simp only [sum_add_distrib]
    --> ⊢ ∑ x_1, ∑ j < x_1, 1 / ‖x x_1 - x j‖ = ((∑ x_1, ∑ x_2, if x_2 < x_1 then 1 / ‖x x_1 - x x_2‖ else 0) + ∑ x_1, ∑ x_2, if x_1 < x_2 then 1 / ‖x x_2 - x x_1‖ else 0) / 2
    rw [sum_comm (f:=fun i j => if i<j then 1/‖x j-x i‖ else 0), add_self_div_two]
    --> ⊢ ∑ x_1, ∑ j < x_1, 1 / ‖x x_1 - x j‖ = ∑ x_1, ∑ x_2, if x_2 < x_1 then 1 / ‖x x_1 - x x_2‖ else 0
    simp only [← sum_filter, filter_gt_eq_Iio]
  --> ⊢ ∑ x_1, (List.map (fun n => n.1 / ‖x x_1 - n.2‖) nuclei).sum = ∑ i, vn (x i)
  · congr! 1; simp [vn, nuclei, sum_range_succ, Z0, zn, ax]; /-> x✝ : Fin 17;  a✝ : x✝ ∈ univ  ⊢ 3 / ‖x x✝ - !₂[0, 0, -5.657]‖ + (‖x x✝ - !₂[0, 0, -1.921]‖⁻¹ + (6 / ‖x x✝ - !₂[0, 0, 2.648]‖ + 7 / ‖x x✝ - !₂[0, 0, 0.43]‖)) = 3 * ‖x x✝ - !₂[0, 0, -5.657]‖⁻¹ + ‖x x✝ - !₂[0, 0, -1.921]‖⁻¹ + 6 * ‖x x✝ - !₂[0, 0, 2.648]‖⁻¹ + 7 * ‖x x✝ - !₂[0, 0, 0.43]‖⁻¹ -/ ring
lemma HI.two {n} (i j : Fin (n+2)) (h : j≠i) {w : Space → Space → ℝ} {f : Fin (n+2) → Space → ℝ} {v : Fin (n+2) → ℝ} {V} (a : ∀ k, HI (f k) (v k)) (b : HI (fun p : Space × Space => w p.1 p.2*f i p.1*f j p.2) V) : HI (fun x : Fin (n+2) → Space => w (x i) (x j)*∏ k, f k (x k)) (V*∏ k, if k=i ∨ k=j then 1 else v k) := by
  obtain ⟨j,rfl⟩ := Fin.exists_succAbove_eq h
  --> j : Fin (n + 1);  h : i.succAbove j ≠ i
  --> b : HI (fun p => w p.1 p.2 * f i p.1 * f (i.succAbove j) p.2) V
  --> ⊢ HI (fun x => w (x i) (x (i.succAbove j)) * ∏ k, f k (x k)) (V * ∏ k, if k = i ∨ k = i.succAbove j then 1 else v k)
  have H := (b.prod (HI.pi fun k => a (i.succAbove (j.succAbove k)))).comp (MeasurePreserving.symm _ volume_preserving_prodAssoc)
  --> H : HI (fun y => w (MeasurableEquiv.prodAssoc.symm y).1.1 (MeasurableEquiv.prodAssoc.symm y).1.2 * f i (MeasurableEquiv.prodAssoc.symm y).1.1 * f (i.succAbove j) (MeasurableEquiv.prodAssoc.symm y).1.2 * ∏ i_1, f (i.succAbove (j.succAbove i_1)) ((MeasurableEquiv.prodAssoc.symm y).2 i_1)) (V * ∏ i_1, v (i.succAbove (j.succAbove i_1)))
  have K := (H.comp (e:=(MeasurableEquiv.refl Space).prodCongr (MeasurableEquiv.piFinSuccAbove (fun _ => Space) j)) ((MeasurePreserving.id volume).prod (volume_preserving_piFinSuccAbove (fun _ => Space) j))).comp (volume_preserving_piFinSuccAbove (fun _ => Space) i)
  refine K.cg (fun x => ?_) ?_
  --> x : Fin (n + 1 + 1) → Space  ⊢ (long)
  · rw [Fin.prod_univ_succAbove _ i, Fin.prod_univ_succAbove _ j]; simp only [← mul_assoc]; rfl
  --> ⊢ V * ∏ i_1, v (i.succAbove (j.succAbove i_1)) = V * ∏ k, if k = i ∨ k = i.succAbove j then 1 else v k
  · rw [Fin.prod_univ_succAbove _ i, Fin.prod_univ_succAbove _ j]; /-> ⊢ … = V * ((if i = i ∨ i = i.succAbove j then 1 else v i) * ((if i.succAbove j = i ∨ i.succAbove j = i.succAbove j then 1 else v (i.succAbove j)) * ∏ i_1, if i.succAbove (j.succAbove i_1) = i ∨ i.succAbove (j.succAbove i_1) = i.succAbove j then 1 else v (i.succAbove (j.succAbove i_1)))) -/ simp
lemma HI.one {n} (i : Fin n) {w : Space → ℝ} {f : Fin n → Space → ℝ} {v : Fin n → ℝ} {V} (a : ∀ k, HI (f k) (v k)) (b : HI w V) : HI (fun x : Fin n → Space => w (x i)*∏ k ∈ univ.erase i, f k (x k)) (V*∏ k ∈ univ.erase i, v k) := by
  refine (HI.pi (f:=fun k => if k=i then w else f k) (v:=fun k => if k=i then V else v k) fun k => by split_ifs; exacts [b,a k]).cg (fun x => ?_) ?_ <;>
  · rw [← mul_prod_erase _ _ (mem_univ i), if_pos rfl]; congr 1; exact prod_congr rfl fun k h => by rw [if_neg (ne_of_mem_erase h)]
abbrev Pm := Equiv.Perm (Fin 17)
lemma exGm : ∃ S : Finset Pm, ∀ σ, σ ∈ S ↔ ∀ i, (σ i).1/9=i.1/9 := (Set.toFinite {σ : Pm | ∀ i, (σ i).1/9=i.1/9}).exists_finset
def Gm := exGm.choose
lemma mG {σ} : σ ∈ Gm ↔ ∀ i, (σ i).1/9=i.1/9 := exGm.choose_spec σ
def sg (σ : Pm) : ℝ := (Equiv.Perm.sign σ : ℤ)
lemma sg2 (σ) : sg σ*sg σ=1 := by unfold sg; rcases Int.units_eq_one_or (Equiv.Perm.sign σ) with h|h <;> simp [h]
lemma sgs (σ) {i j} (h : i≠j) : sg (σ*Equiv.swap i j) = -sg σ := by simp [sg, h]
lemma Gs {σ} (h : σ ∈ Gm) (i j) : σ*Equiv.swap i j ∈ Gm ↔ i.1/9=j.1/9 := by
  rw [mG] at *; simp only [Equiv.Perm.mul_apply, h]
  --> h : ∀ (i : Fin 17), ↑(σ i) / 9 = ↑i / 9
  --> ⊢ (∀ (i_1 : Fin 17), ↑((Equiv.swap i j) i_1) / 9 = ↑i_1 / 9) ↔ ↑i / 9 = ↑j / 9
  exact ⟨fun a => by simpa using a j, fun a k => by grind⟩
lemma p2 {σ τ : Pm} {i j} (h : ∀ k, k≠i → k≠j → σ k=τ k) : τ=σ ∨ τ=σ*Equiv.swap i j := by
  have s := σ.injective; have t := τ.injective
  --> s : Function.Injective ⇑σ;  t : Function.Injective ⇑τ
  obtain ⟨a,A⟩ := σ.surjective (τ i); obtain ⟨b,B⟩ := σ.surjective (τ j)
  --> a : Fin 17;  A : σ a = τ i;  b : Fin 17;  B : σ b = τ j
  have : a=i ∨ a=j := by have := h a; /-> this : a ≠ i → a ≠ j → σ a = τ a -/ grind
  have : b=i ∨ b=j := by have := h b; /-> this : b ≠ i → b ≠ j → σ b = τ b -/ grind
  by_cases e : a=i
  --> e : a = i
  · left; refine Equiv.ext fun k => ?_; have := h k; /-> k : Fin 17;  this : k ≠ i → k ≠ j → σ k = τ k  ⊢ τ k = σ k -/ grind
  --> e : ¬a = i
  · right; refine Equiv.ext fun k => ?_; have := h k; rw [Equiv.Perm.mul_apply]; /-> k : Fin 17;  this : k ≠ i → k ≠ j → σ k = τ k  ⊢ τ k = σ ((Equiv.swap i j) k) -/ grind
def sla (φ : Fin 17 → Space → ℝ) (x : Cf) := ∑ σ ∈ Gm, sg σ*∏ i, φ (σ i) (x i)
lemma slaP (φ) : Pauli 9 (sla φ) := by
  intro i j h s x
  --> i j : Fin 17;  h : i ≠ j;  s : ↑i < 9 ↔ ↑j < 9;  x : Fin 17 → Space
  --> ⊢ sla φ (x ∘ ⇑(Equiv.swap i j)) = -sla φ x
  have s : i.1/9=j.1/9 := by omega
  unfold sla; rw [← sum_neg_distrib]
  --> ⊢ ∑ σ ∈ Gm, sg σ * ∏ i_1, φ (σ i_1) ((x ∘ ⇑(Equiv.swap i j)) i_1) = ∑ x_1 ∈ Gm, -(sg x_1 * ∏ i, φ (x_1 i) (x i))
  refine sum_nbij' (·*Equiv.swap i j) (·*Equiv.swap i j) (fun _ a => (Gs a i j).2 s) (fun _ a => (Gs a i j).2 s) (fun _ _ => Equiv.mul_swap_mul_self ..) (fun _ _ => Equiv.mul_swap_mul_self ..) fun σ _ => ?_
  --> σ : Pm;  x✝ : σ ∈ Gm  ⊢ … = -(sg (σ * Equiv.swap i j) * ∏ i_1, φ ((σ * Equiv.swap i j) i_1) (x i_1))
  rw [sgs _ h, ← Equiv.prod_comp (Equiv.swap i j)]; /-> ⊢ sg σ * ∏ i_1, φ (σ ((Equiv.swap i j) i_1)) ((x ∘ ⇑(Equiv.swap i j)) ((Equiv.swap i j) i_1)) = -(-sg σ * …) -/ simp
lemma sqS (f : Pm → ℝ) (w : ℝ) : w*(∑ σ ∈ Gm, sg σ*f σ)^2 = ∑ σ ∈ Gm, ∑ τ ∈ Gm, sg σ*sg τ*(w*(f σ*f τ)) := by
  rw [sq, sum_mul_sum]; simp only [mul_sum]; /-> ⊢ ∑ x ∈ Gm, ∑ i ∈ Gm, w * (sg x * f x * (sg i * f i)) = ∑ σ ∈ Gm, ∑ τ ∈ Gm, sg σ * sg τ * (w * (f σ * f τ)) -/ exact sum_congr rfl fun _ _ => sum_congr rfl fun _ _ => by ring
def PD (ψ : Cf → ℝ) (i : Fin 17) (k : Fin 3) (x : Cf) := fderiv ℝ ψ x (Pi.single i (EuclideanSpace.single k 1))
section
variable {φ : Fin 17 → Space → ℝ} (D : ∀ i, Differentiable ℝ (φ i)) (O : ∀ i j : Fin 17, i.1/9=j.1/9 → HI (fun x => φ i x*φ j x) (if i=j then 1 else 0))
include D in
lemma slaD (i k x) : PD (sla φ) i k x = ∑ σ ∈ Gm, sg σ*((∏ j ∈ univ.erase i, φ (σ j) (x j))*pd (φ (σ i)) k (x i)) := by
  have H : HasFDerivAt (sla φ) _ x := HasFDerivAt.fun_sum (u:=Gm) fun σ _ => (HasFDerivAt.finset_prod (u:=univ) (g:=fun j (x : Cf) => φ (σ j) (x j)) fun j _ => (D (σ j) (x j)).hasFDerivAt.comp x (hasFDerivAt_apply (𝕜:=ℝ) j x)).const_mul (sg σ)
  --> H : HasFDerivAt (sla φ) (∑ i ∈ Gm, sg i • ∑ i_1, (∏ j ∈ univ.erase i_1, φ (i j) (x j)) • fderiv ℝ (φ (i i_1)) (x i_1) ∘SL ContinuousLinearMap.proj i_1) x
  rw [PD, H.fderiv]
  --> ⊢ (∑ i ∈ Gm, sg i • ∑ i_1, (∏ j ∈ univ.erase i_1, φ (i j) (x j)) • fderiv ℝ (φ (i i_1)) (x i_1) ∘SL ContinuousLinearMap.proj i_1) (Pi.single i (EuclideanSpace.single k 1)) = …
  simp only [ContinuousLinearMap.sum_apply, ContinuousLinearMap.smul_apply]
  --> ⊢ ∑ x_1 ∈ Gm, sg x_1 • ∑ x_2, (∏ j ∈ univ.erase x_2, φ (x_1 j) (x j)) • (fderiv ℝ (φ (x_1 x_2)) (x x_2) ∘SL ContinuousLinearMap.proj x_2) … = …
  refine sum_congr rfl fun σ _ => ?_
  --> σ : Pm;  x✝ : σ ∈ Gm
  --> ⊢ sg σ • ∑ x_1, (∏ j ∈ univ.erase x_1, φ (σ j) (x j)) • (fderiv ℝ (φ (σ x_1)) (x x_1) ∘SL ContinuousLinearMap.proj x_1) … = …
  rw [sum_eq_single i] <;> simp +contextual [pd]
include O
lemma slaO {σ τ} (a : σ ∈ Gm) (b : τ ∈ Gm) (k) : HI (fun x => φ (σ k) x*φ (τ k) x) (if σ k=τ k then 1 else 0) := O _ _ (by rw [mG.1 a, mG.1 b])
lemma sla0 : HI (fun x => sla φ x^2) Gm.card := by
  refine (HI.sum Gm fun σ a => HI.sum Gm fun τ b => (HI.pi (slaO O a b)).mul (sg σ*sg τ)).cg (fun x => ?_) ?_
  --> x : Fin 17 → Space
  --> ⊢ ∑ i ∈ Gm, ∑ i_1 ∈ Gm, sg i * sg i_1 * ∏ i_2, φ (i i_2) (x i_2) * φ (i_1 i_2) (x i_2) = sla φ x ^ 2
  · rw [← one_mul (sla φ x^2), sla, sqS]; /-> ⊢ … = ∑ σ ∈ Gm, ∑ τ ∈ Gm, sg σ * sg τ * (1 * ((∏ i, φ (σ i) (x i)) * ∏ i, φ (τ i) (x i))) -/ simp only [prod_mul_distrib, one_mul]
  --> ⊢ (∑ i ∈ Gm, ∑ i_1 ∈ Gm, sg i * sg i_1 * ∏ i_2, if i i_2 = i_1 i_2 then 1 else 0) = ↑(#Gm)
  · simp +contextual [prod_ite_zero, ← Equiv.ext_iff, sg2]
include D in
lemma sla1 {h : Fin 17 → Fin 17 → ℝ} (H : ∀ i j, HI (fun x => ∑ k, 1/2*(pd (φ i) k x*pd (φ j) k x)-vn x*(φ i x*φ j x)) (h i j)) : HI (fun x => ∑ i, (∑ k, 1/2*PD (sla φ) i k x^2-vn (x i)*sla φ x^2)) (Gm.card*∑ i, h i i) := by
  refine (HI.sum univ (v:=fun i => ∑ σ ∈ Gm, h (σ i) (σ i)) fun i _ => ?_).cg (fun _ => rfl) ?_
  --> i : Fin 17;  x✝ : i ∈ univ
  --> ⊢ HI (fun x => ∑ k, 1 / 2 * PD (sla φ) i k x ^ 2 - vn (x i) * sla φ x ^ 2) (∑ σ ∈ Gm, h (σ i) (σ i))
  · refine (HI.sum Gm fun σ a => HI.sum Gm fun τ b => (HI.one i (slaO O a b) (H (σ i) (τ i))).mul (sg σ*sg τ)).cg (fun x => ?_) (sum_congr rfl fun σ a => ?_)
    --> x : Fin 17 → Space
    --> ⊢ ∑ i_1 ∈ Gm, ∑ i_2 ∈ Gm, sg i_1 * sg i_2 * ((∑ k, 1 / 2 * (pd (φ (i_1 i)) k (x i) * pd (φ (i_2 i)) k (x i)) - vn (x i) * (φ (i_1 i) (x i) * φ (i_2 i) (x i))) * ∏ k ∈ univ.erase i, φ (i_1 k) (x k) * φ (i_2 k) (x k)) = …
    · simp only [slaD D, sla, sqS, Fin.sum_univ_three, ← sum_add_distrib, ← sum_sub_distrib, prod_mul_distrib]
      exact sum_congr rfl fun _ _ => sum_congr rfl fun _ _ => by simp only [← mul_prod_erase univ _ (mem_univ i)]; /-> x✝³ : Pm;  x✝² : x✝³ ∈ Gm;  x✝¹ : Pm;  x✝ : x✝¹ ∈ Gm  ⊢ (long) -/ ring
    --> σ : Pm;  a : σ ∈ Gm
    --> ⊢ ∑ i_1 ∈ Gm, sg σ * sg i_1 * (h (σ i) (i_1 i) * ∏ k ∈ univ.erase i, if σ k = i_1 k then 1 else 0) = h (σ i) (σ i)
    · rw [sum_eq_single_of_mem σ a]; /-> ⊢ sg σ * sg σ * (h (σ i) (σ i) * ∏ k ∈ univ.erase i, if σ k = σ k then 1 else 0) = h (σ i) (σ i) -/ · simp [sg2]
      --> ⊢ ∀ b ∈ Gm, b ≠ σ → sg σ * sg b * (h (σ i) (b i) * ∏ k ∈ univ.erase i, if σ k = b k then 1 else 0) = 0
      intro τ _ n
      --> τ : Pm;  a✝ : τ ∈ Gm;  n : τ ≠ σ
      --> ⊢ sg σ * sg τ * (h (σ i) (τ i) * ∏ k ∈ univ.erase i, if σ k = τ k then 1 else 0) = 0
      rw [prod_ite_zero, if_neg]; /-> ⊢ sg σ * sg τ * (h (σ i) (τ i) * 0) = 0 -/ · simp
      --> ⊢ ¬∀ i_1 ∈ univ.erase i, σ i_1 = τ i_1
      intro e
      --> e : ∀ i_1 ∈ univ.erase i, σ i_1 = τ i_1  ⊢ False
      have := p2 (σ:=σ) (τ:=τ) (i:=i) (j:=i) fun k a _ => e k (by simp [a])
      --> this : τ = σ ∨ τ = σ * Equiv.swap i i
      rw [Equiv.swap_self] at this; /-> this : τ = σ ∨ τ = σ * Equiv.refl (Fin 17) -/ exact this.elim n n
  --> ⊢ ∑ i, ∑ σ ∈ Gm, h (σ i) (σ i) = ↑(#Gm) * ∑ i, h i i
  · rw [sum_comm]; /-> ⊢ ∑ y ∈ Gm, ∑ x, h (y x) (y x) = ↑(#Gm) * ∑ i, h i i -/ simp only [fun σ : Pm => Equiv.sum_comp σ (fun i => h i i), sum_const, nsmul_eq_mul]
lemma sla2 {e : Fin 17 → Fin 17 → Fin 17 → Fin 17 → ℝ} (H : ∀ a b c d, HI (fun p : Space × Space => 1/‖p.2-p.1‖*(φ a p.1*φ b p.1)*(φ c p.2*φ d p.2)) (e a b c d)) : HI (fun x : Cf => ∑ i, ∑ j, 1/‖x j-x i‖*sla φ x^2) (Gm.card*∑ i, ∑ j, (e i i j j-(if i.1/9=j.1/9 then 1 else 0)*e i j j i)) := by
  let w i j := e i i j j-(if i.1/9=j.1/9 then 1 else 0)*e i j j i
  refine (HI.sum univ fun i _ => HI.sum univ (v:=fun j => ∑ σ ∈ Gm, w (σ i) (σ j)) fun j _ => ?_).cg (fun _ => rfl) ?_
  --> i : Fin 17;  x✝¹ : i ∈ univ;  j : Fin 17;  x✝ : j ∈ univ
  --> ⊢ HI (fun x => 1 / ‖x j - x i‖ * sla φ x ^ 2) (∑ σ ∈ Gm, w (σ i) (σ j))
  · by_cases n : j=i
    --> n : j = i
    · simp [n, w, HI]
    --> n : ¬j = i
    refine (HI.sum Gm fun σ a => HI.sum Gm fun τ b => (HI.two (n:=15) (w:=fun x y => 1/‖y-x‖) i j n (slaO O a b) (H (σ i) (τ i) (σ j) (τ j))).mul (sg σ*sg τ)).cg (fun x => ?_) (sum_congr rfl fun σ a => ?_)
    --> x : Fin (15 + 2) → Space
    --> ⊢ ∑ i_1 ∈ Gm, ∑ i_2 ∈ Gm, sg i_1 * sg i_2 * (1 / ‖x j - x i‖ * ∏ k, φ (i_1 k) (x k) * φ (i_2 k) (x k)) = 1 / ‖x j - x i‖ * sla φ x ^ 2
    · simp only [sla, sqS, prod_mul_distrib]
    --> σ : Pm;  a : σ ∈ Gm
    --> ⊢ ∑ i_1 ∈ Gm, sg σ * sg i_1 * (e (σ i) (i_1 i) (σ j) (i_1 j) * ∏ k, if k = i ∨ k = j then 1 else if σ k = i_1 k then 1 else 0) = w (σ i) (σ j)
    · have q (τ : Pm) : (∏ k, if k=i ∨ k=j then (1:ℝ) else if σ k=τ k then 1 else 0) = (if τ=σ then 1 else 0)+(if τ=σ*Equiv.swap i j then 1 else 0) := by
        by_cases c : ∀ k, k≠i → k≠j → σ k=τ k
        --> c : ∀ (k : Fin 17), k ≠ i → k ≠ j → σ k = τ k
        · rw [prod_eq_one fun k _ => by have := c k; /-> k : Fin 17;  x✝ : k ∈ univ;  this : k ≠ i → k ≠ j → σ k = τ k  ⊢ (if k = i ∨ k = j then 1 else if σ k = τ k then 1 else 0) = 1 -/ grind]
          --> ⊢ 1 = (if τ = σ then 1 else 0) + if τ = σ * Equiv.swap i j then 1 else 0
          rcases p2 c with r|r <;> simp [r, Ne.symm n]
        --> c : ¬∀ (k : Fin 17), k ≠ i → k ≠ j → σ k = τ k
        · push Not at c; obtain ⟨k,a',b,c⟩ := c
          --> k : Fin 17;  a' : k ≠ i;  b : k ≠ j;  c : σ k ≠ τ k
          rw [prod_eq_zero (mem_univ k) (by simp [a',b,c]), if_neg, if_neg, add_zero] <;> rintro rfl <;> simp [Equiv.swap_apply_of_ne_of_ne a' b] at c
      simp only [q, mul_add, sum_add_distrib]
      --> ⊢ ∑ x ∈ Gm, sg σ * sg x * (e (σ i) (x i) (σ j) (x j) * if x = σ then 1 else 0) + ∑ x ∈ Gm, sg σ * sg x * (e (σ i) (x i) (σ j) (x j) * if x = σ * Equiv.swap i j then 1 else 0) = w (σ i) (σ j)
      simp [a, Gs a, sg2, sgs _ (Ne.symm n), w, mG.1 a]; /-> ⊢ (e (σ i) (σ i) (σ j) (σ j) + if ↑i / 9 = ↑j / 9 then -e (σ i) (σ j) (σ j) (σ i) else 0) = e (σ i) (σ i) (σ j) (σ j) - if ↑i / 9 = ↑j / 9 then e (σ i) (σ j) (σ j) (σ i) else 0 -/ split_ifs <;> ring
  --> ⊢ ∑ i, ∑ i_1, ∑ σ ∈ Gm, w (σ i) (σ i_1) = ↑(#Gm) * …
  · simp only [sum_comm (t:=Gm)]
    --> ⊢ ∑ y ∈ Gm, ∑ x, ∑ x_1, w (y x) (y x_1) = …
    simp only [fun (σ : Pm) i => Equiv.sum_comp σ (w i), fun σ : Pm => Equiv.sum_comp σ (fun i => ∑ j, w i j), sum_const, nsmul_eq_mul]; /-> ⊢ ↑(#Gm) * ∑ i, ∑ j, w i j = ↑(#Gm) * ∑ i, ∑ j, (e i i j j - (if ↑i / 9 = ↑j / 9 then 1 else 0) * e i j j i) -/ rfl
end
def cen (a : ℕ) : Space := WithLp.toLp 2 fun k => gp a k
def pce (a b : ℕ) : Space := WithLp.toLp 2 fun k => pc a b k
def pr (a) := g3 (gs a) (cen a)
@[fun_prop] lemma prS (a n) : ContDiff ℝ n (pr a) := by
  unfold pr g3 ga
  --> ⊢ ContDiff ℝ n fun x => rexp (-‖x - cen a‖ ^ 2 / gs a) / √(π * gs a) ^ 3
  exact (((contDiff_id.sub contDiff_const).norm_sq ℝ).neg.div_const _).exp.div_const _
lemma prD (a k x) : pd (pr a) k x = -2/gs a*(x k-gp a k)*pr a x := by
  have H := ((((hasDerivAt_id' (‖x-cen a‖^2)).fun_neg.div_const (gs a)).exp).div_const (√(π*gs a)^3)).comp_hasFDerivAt x ((hasFDerivAt_id x).sub_const (cen a)).norm_sq
  --> H : HasFDerivAt ((fun x => rexp (-x / gs a) / √(π * gs a) ^ 3) ∘ fun x => ‖id x - cen a‖ ^ 2) ((rexp (-‖x - cen a‖ ^ 2 / gs a) * (-1 / gs a) / √(π * gs a) ^ 3) • 2 • (innerSL ℝ) (id x - cen a) ∘SL ContinuousLinearMap.id ℝ Space) x
  rw [pd, HasFDerivAt.fderiv (f:=pr a) H]
  --> ⊢ ((rexp (-‖x - cen a‖ ^ 2 / gs a) * (-1 / gs a) / √(π * gs a) ^ 3) • 2 • (innerSL ℝ) (id x - cen a) ∘SL ContinuousLinearMap.id ℝ Space) (EuclideanSpace.single k 1) = …
  simp [pr, g3, ga, EuclideanSpace.inner_single_right, cen]; /-> ⊢ rexp (-‖x - WithLp.toLp 2 fun k => gp a ↑k‖ ^ 2 / gs a) * (-1 / gs a) / √(π * gs a) ^ 3 * (2 * (x.ofLp k - gp a ↑k)) = -2 / gs a * (x.ofLp k - gp a ↑k) * (rexp (-‖x - WithLp.toLp 2 fun k => gp a ↑k‖ ^ 2 / gs a) / √(π * gs a) ^ 3) -/ ring
section
variable {a b : ℕ} (A : 0<gs a) (B : 0<gs b)
include A B
lemma psp : 0<ps a b := by unfold ps; /-> ⊢ 0 < gs a * gs b / (gs a + gs b) -/ positivity
lemma ove : ov a b = g3 (gs a+gs b) (cen b) (cen a) := by simp [ov, g3, gq, nsq, cen, sum_range_succ]
lemma prM (x) : pr a x*pr b x = ov a b*g3 (ps a b) (pce a b) x := by
  simp only [ove A B, pr, g3e, ← prod_mul_distrib, g1m A B]; /-> ⊢ ∏ x_1, g1 (gs a + gs b) ((cen a).ofLp x_1 - (cen b).ofLp x_1) * g1 (gs a * gs b / (gs a + gs b)) (x.ofLp x_1 - (gs b * (cen a).ofLp x_1 + gs a * (cen b).ofLp x_1) / (gs a + gs b)) = ∏ x_1, g1 (gs a + gs b) ((cen a).ofLp x_1 - (cen b).ofLp x_1) * g1 (ps a b) (x.ofLp x_1 - (pce a b).ofLp x_1) -/ rfl
lemma prK (k : Fin 3) : HI (fun x => 1/2*(pd (pr a) k x*pd (pr b) k x)) (ov a b*(2/gs a/gs b)*(ps a b/2+(pc a b k-gp a k)*(pc a b k-gp b k))) := by
    have H := HI.sp (f:=fun i x => (if i=k then (x-gp a k)*(x-gp b k) else 1)*g1 (ps a b) (x-pce a b i)) (v:=fun i => if i=k then ps a b/2+(pc a b i-gp a k)*(pc a b i-gp b k) else 1) fun i => by
      --> i : Fin 3
      --> ⊢ HI (fun x => (if i = k then (x - gp a ↑k) * (x - gp b ↑k) else 1) * g1 (ps a b) (x - (pce a b).ofLp i)) (if i = k then ps a b / 2 + (pc a b ↑i - gp a ↑k) * (pc a b ↑i - gp b ↑k) else 1)
      split_ifs; exact g1q (psp A B) _ _ _; /-> h✝ : ¬i = k  ⊢ HI (fun x => 1 * g1 (ps a b) (x - (pce a b).ofLp i)) 1 -/ simpa using g1i (psp A B) _
    --> H : HI (fun x => ∏ i, (if i = k then (x.ofLp i - gp a ↑k) * (x.ofLp i - gp b ↑k) else 1) * g1 (ps a b) (x.ofLp i - (pce a b).ofLp i)) (∏ i, if i = k then ps a b / 2 + (pc a b ↑i - gp a ↑k) * (pc a b ↑i - gp b ↑k) else 1)
    simp only [prod_mul_distrib, ← g3e, prod_ite_eq', mem_univ, if_true] at H
    --> H : HI (fun x => (x.ofLp k - gp a ↑k) * (x.ofLp k - gp b ↑k) * g3 (ps a b) (pce a b) x) (ps a b / 2 + (pc a b ↑k - gp a ↑k) * (pc a b ↑k - gp b ↑k))
    refine (H.mul _).cg (fun x => ?_) rfl
    --> x : Space
    --> ⊢ ov a b * (2 / gs a / gs b) * ((x.ofLp k - gp a ↑k) * (x.ofLp k - gp b ↑k) * g3 (ps a b) (pce a b) x) = …
    rw [prD, prD]; /-> ⊢ … = 1 / 2 * (-2 / gs a * (x.ofLp k - gp a ↑k) * pr a x * (-2 / gs b * (x.ofLp k - gp b ↑k) * pr b x)) -/ linear_combination -2/gs a/gs b*(x k-gp a k)*(x k-gp b k)*prM A B x
lemma prH : HI (fun x => ∑ k, 1/2*(pd (pr a) k x*pd (pr b) k x)-vn x*(pr a x*pr b x)) (hc a b) := by
  unfold hc; push_cast; apply HI.sub
  --> ⊢ HI (fun x => …) (∑ k ∈ range 3, ov a b * (2 / gs a / gs b) * (ps a b / 2 + (pc a b k - gp a k) * (pc a b k - gp b k)))
  · rw [sum_range]; /-> ⊢ HI … (∑ i, ov a b * (2 / gs a / gs b) * (ps a b / 2 + (pc a b ↑i - gp a ↑i) * (pc a b ↑i - gp b ↑i))) -/ refine HI.sum _ fun k _ => prK A B k
  --> ⊢ HI (fun x => vn x * (pr a x * pr b x)) (∑ t ∈ range 4, Z0 t * (ov a b * FF (ps a b) (pc a b 0 ^ 2 + pc a b 1 ^ 2 + (pc a b 2 - zn t) ^ 2)))
  · simp only [vn, sum_mul, prM A B]
    --> ⊢ HI (fun x => ∑ i ∈ range 4, Z0 i * (1 / ‖x - ax (zn i)‖) * (ov a b * g3 (ps a b) (pce a b) x)) …
    exact HI.sum _ fun t _ => (((gC (psp A B) (pce a b) (ax (zn t))).mul (ov a b)).mul (Z0 t)).cg (fun x => by ring) (by rw [nax]; /-> t : ℕ;  x✝ : t ∈ range 4  ⊢ Z0 t * (ov a b * FF (ps a b) ((pce a b).ofLp 0 ^ 2 + (pce a b).ofLp 1 ^ 2 + ((pce a b).ofLp 2 - zn t) ^ 2)) = … -/ rfl)
end
def orb (i : Fin 17) (x) := ∑ a ∈ range ng, c2 i a*pr a x
@[fun_prop] lemma orbS (i n) : ContDiff ℝ n (orb i) := by unfold orb; /-> ⊢ ContDiff ℝ n fun x => ∑ a ∈ range ng, c2 (↑i) a * pr a x -/ fun_prop
lemma orbD (i k x) : pd (orb i) k x = ∑ a ∈ range ng, c2 i a*pd (pr a) k x := by
  rw [pd, HasFDerivAt.fderiv (f:=orb i) (HasFDerivAt.fun_sum fun a _ => ((prS a 1).differentiable one_ne_zero x).hasFDerivAt.const_mul (c2 i a))]; /-> ⊢ (∑ i_1 ∈ range ng, c2 (↑i) i_1 • fderiv ℝ (pr i_1) x) (EuclideanSpace.single k 1) = … -/ simp [pd]
def ipp (u v : ℕ → ℝ) := ∑ a ∈ range ng, ∑ b ∈ range ng, u a*v b*ov a b
lemma ips (u v) : ipp u v=ipp v u := by
  unfold ipp; rw [sum_comm]; refine sum_congr rfl fun a _ => sum_congr rfl fun b _ => ?_
  --> a : ℕ;  x✝¹ : a ∈ range ng;  b : ℕ;  x✝ : b ∈ range ng  ⊢ u b * v a * ov b a = v a * u b * ov a b
  simp only [ov, gq, sum_range_succ, sum_range_zero]; /-> ⊢ u b * v a * ga (gs b + gs a) (0 + (gp b 0 - gp a 0) ^ 2 + (gp b 1 - gp a 1) ^ 2 + (gp b 2 - gp a 2) ^ 2) = v a * u b * ga (gs a + gs b) (0 + (gp a 0 - gp b 0) ^ 2 + (gp a 1 - gp b 1) ^ 2 + (gp a 2 - gp b 2) ^ 2) -/ ring_nf
lemma c1o (n : ∀ i<17, 0<n1 i) (i) : i<17 → ∀ j< i, i/9=j/9 → ipp (c1 i) (c1 j)=0 := by
  induction i using Nat.strong_induction_on with | _ i ih => ?_
  --> ih : ∀ m < i, m < 17 → ∀ j < m, m / 9 = j / 9 → ipp (c1 m) (c1 j) = 0
  intro I j h s
  --> I : i < 17;  j : ℕ;  h : j < i;  s : i / 9 = j / 9
  let w k := if i/9=k/9 then ipp (c0 i) (c1 k)/n1 k else 0
  have e a : c1 i a = c0 i a-∑ k ∈ range i, w k*c1 k a := by rw [c1]; /-> ⊢ (c0 i a - ∑ j ∈ range i, if i / 9 = j / 9 then ((∑ a ∈ range ng, ∑ b ∈ range ng, c0 i a * c1 j b * ov a b) / ∑ a ∈ range ng, ∑ b ∈ range ng, c1 j a * c1 j b * ov a b) * c1 j a else 0) = … -/ simp [w, ipp, n1]
  have : ipp (c1 i) (c1 j) = ipp (c0 i) (c1 j)-∑ k ∈ range i, w k*ipp (c1 k) (c1 j) := by
    simp only [ipp, e, sub_mul, sum_sub_distrib, sum_mul, mul_sum, mul_assoc, sum_comm (s:=range ng) (t:=range i)]
  rw [this, sum_eq_single_of_mem j (mem_range.2 h), sub_eq_zero]
  --> ⊢ ipp (c0 i) (c1 j) = w j * ipp (c1 j) (c1 j)
  · simp only [w, if_pos s]; /-> ⊢ ipp (c0 i) (c1 j) = ipp (c0 i) (c1 j) / n1 j * ipp (c1 j) (c1 j) -/ exact (div_mul_cancel₀ _ (n j (by omega)).ne').symm
  --> ⊢ ∀ b ∈ range i, b ≠ j → w b * ipp (c1 b) (c1 j) = 0
  intro k K N; rw [mem_range] at K
  --> k : ℕ;  K : k < i;  N : k ≠ j  ⊢ w k * ipp (c1 k) (c1 j) = 0
  by_cases t : i/9=k/9
  --> t : i / 9 = k / 9
  · rcases N.lt_or_gt with l|l
    --> l : k < j
    · rw [ips, ih j h (by omega) k l (by omega), mul_zero]
    --> l : j < k
    · rw [ih k K (by omega) j l (by omega), mul_zero]
  --> t : ¬i / 9 = k / 9
  · simp [w,t]
lemma ssm (u v f g : ℕ → ℝ) : (∑ a ∈ range ng, u a*f a)*(∑ a ∈ range ng, v a*g a) = ∑ a ∈ range ng, ∑ b ∈ range ng, u a*v b*(f a*g b) := by
  rw [sum_mul_sum]; congr! 2; /-> x✝¹ : ℕ;  a✝¹ : x✝¹ ∈ range ng;  x✝ : ℕ;  a✝ : x✝ ∈ range ng  ⊢ u x✝¹ * f x✝¹ * (v x✝ * g x✝) = u x✝¹ * v x✝ * (f x✝¹ * g x✝) -/ ring
lemma trial (F : Facts) : ∃ (ψ : Cf → ℝ) (N E : ℝ), ContDiff ℝ (⊤:ℕ∞) ψ ∧ Pauli 9 ψ ∧ 0<N ∧ E≤eU ∧ HI (fun x => ψ x^2) N ∧ (∀ i k, Integrable fun x => PD ψ i k x^2) ∧ HI (fun x => ∑ i, ∑ k, 1/2*PD ψ i k x^2+coulomb nuclei x*ψ x^2) (N*E) := by
  obtain ⟨p,n,U⟩ := F.1
  --> p : ∀ a < ng, 0 < gs a;  n : ∀ i < 17, 0 < n1 i
  --> U : ∑ i ∈ range 17, ∑ a ∈ range ng, ∑ b ∈ range ng, c2 i a * c2 i b * hc a b + (∑ a ∈ range ng, ∑ b ∈ range ng, ∑ c ∈ range ng, ∑ d ∈ range ng, ((dm 0 a b + dm 1 a b) * (dm 0 c d + dm 1 c d) - dm 0 a d * dm 0 b c - dm 1 a d * dm 1 b c) * eri a b c d) / 2 ≤ eU
  have P {a} (h : a ∈ range ng) := p a (mem_range.1 h)
  --> P : ∀ {a : ℕ}, a ∈ range ng → 0 < gs a
  have D i := (orbS i 1).differentiable one_ne_zero
  --> D : ∀ (i : Fin 17), Differentiable ℝ (orb i)
  have O (i j : Fin 17) (s : i.1/9=j.1/9) : HI (fun x => orb i x*orb j x) (if i=j then 1 else 0) := by
    refine (HI.sum _ fun a A => HI.sum _ fun b B => ((g3o (P A) (P B) (cen a) (cen b)).cg (fun _ => rfl) (ove (P A) (P B)).symm).mul (c2 i a*c2 j b)).cg (fun x => (ssm ..).symm) ?_
    --> ⊢ ∑ i_1 ∈ range ng, ∑ i_2 ∈ range ng, c2 (↑i) i_1 * c2 (↑j) i_2 * ov i_1 i_2 = if i = j then 1 else 0
    trans ipp (c1 i) (c1 j)/(√(n1 i)*√(n1 j))
    --> ⊢ … = ipp (c1 ↑i) (c1 ↑j) / (√(n1 ↑i) * √(n1 ↑j))
    · simp only [ipp, sum_div, c2]; congr! 2; /-> x✝¹ : ℕ;  a✝¹ : x✝¹ ∈ range ng;  x✝ : ℕ;  a✝ : x✝ ∈ range ng  ⊢ c1 (↑i) x✝¹ / √(n1 ↑i) * (c1 (↑j) x✝ / √(n1 ↑j)) * ov x✝¹ x✝ = c1 (↑i) x✝¹ * c1 (↑j) x✝ * ov x✝¹ x✝ / (√(n1 ↑i) * √(n1 ↑j)) -/ ring
    --> ⊢ ipp (c1 ↑i) (c1 ↑j) / (√(n1 ↑i) * √(n1 ↑j)) = if i = j then 1 else 0
    rcases lt_trichotomy i j with h|h|h
    --> h : i < j
    · rw [ips]; /-> ⊢ ipp (c1 ↑j) (c1 ↑i) / (√(n1 ↑i) * √(n1 ↑j)) = if i = j then 1 else 0 -/ simp [c1o n j j.2 i h s.symm, h.ne]
    --> h : i = j
    · rw [if_pos h, h, mul_self_sqrt (n j j.2).le]; /-> ⊢ ipp (c1 ↑j) (c1 ↑j) / n1 ↑j = 1 -/ exact div_self (n j j.2).ne'
    --> h : j < i
    · simp [c1o n i i.2 j h s, h.ne']
  have H1 := sla1 D O fun i j => (HI.sum _ fun a A => HI.sum _ fun b B => (prH (P A) (P B)).mul (c2 i a*c2 j b)).cg (fun x => by
    --> i j : Fin 17;  x : Space
    --> ⊢ ∑ i_1 ∈ range ng, ∑ i_2 ∈ range ng, c2 (↑i) i_1 * c2 (↑j) i_2 * (∑ k, 1 / 2 * (pd (pr i_1) k x * pd (pr i_2) k x) - vn x * (pr i_1 x * pr i_2 x)) = ∑ k, 1 / 2 * (pd (orb i) k x * pd (orb j) k x) - vn x * (orb i x * orb j x)
    simp only [orbD, orb, ssm, Fin.sum_univ_three]
    simp only [mul_sum, ← sum_add_distrib, ← sum_sub_distrib]; congr! 2; ring) rfl
  --> H1 : HI (fun x => ∑ i, (∑ k, 1 / 2 * PD (sla orb) i k x ^ 2 - vn (x i) * sla orb x ^ 2)) (↑(#Gm) * ∑ i, ∑ i_1 ∈ range ng, ∑ i_2 ∈ range ng, c2 (↑i) i_1 * c2 (↑i) i_2 * hc i_1 i_2)
  have H2 := sla2 O (e:=fun i j k l => ∑ a ∈ range ng, ∑ b ∈ range ng, ∑ c ∈ range ng, ∑ d ∈ range ng, c2 i a*c2 j b*c2 k c*c2 l d*eri a b c d) fun i j k l => by
    --> i j k l : Fin 17
    --> ⊢ HI (fun p => 1 / ‖p.2 - p.1‖ * (orb i p.1 * orb j p.1) * (orb k p.2 * orb l p.2)) (∑ a ∈ range ng, ∑ b ∈ range ng, ∑ c ∈ range ng, ∑ d ∈ range ng, c2 (↑i) a * c2 (↑j) b * c2 (↑k) c * c2 (↑l) d * eri a b c d)
    simp only [orb, ssm]; simp only [mul_assoc (1/(_:ℝ))]; simp only [sum_mul]; simp only [mul_sum]
    --> ⊢ HI (fun p => ∑ x ∈ range ng, ∑ x_1 ∈ range ng, ∑ x_2 ∈ range ng, ∑ i_1 ∈ range ng, 1 / ‖p.2 - p.1‖ * (c2 (↑i) x * c2 (↑j) x_1 * (pr x p.1 * pr x_1 p.1) * (c2 (↑k) x_2 * c2 (↑l) i_1 * (pr x_2 p.2 * pr i_1 p.2)))) …
    refine HI.sum _ fun a A => HI.sum _ fun b B => HI.sum _ fun c C => HI.sum _ fun d D => (((gE (psp (P A) (P B)) (psp (P C) (P D)) (pce a b) (pce c d)).mul (ov a b*ov c d)).mul (c2 i a*c2 j b*c2 k c*c2 l d)).cg (fun x => ?_) ?_
    --> a : ℕ;  A : a ∈ range ng;  b : ℕ;  B : b ∈ range ng;  c : ℕ;  C : c ∈ range ng;  d : ℕ
    --> D : d ∈ range ng;  x : Space × Space
    --> ⊢ … * (ov a b * ov c d * (g3 (ps a b) (pce a b) x.1 * (g3 (ps c d) (pce c d) x.2 * (1 / ‖x.2 - x.1‖)))) = 1 / ‖x.2 - x.1‖ * (c2 (↑i) a * c2 (↑j) b * (pr a x.1 * pr b x.1) * (c2 (↑k) c * c2 (↑l) d * (pr c x.2 * pr d x.2)))
    · rw [prM (P A) (P B), prM (P C) (P D)]; /-> ⊢ … = 1 / ‖x.2 - x.1‖ * (c2 (↑i) a * c2 (↑j) b * (ov a b * g3 (ps a b) (pce a b) x.1) * (c2 (↑k) c * c2 (↑l) d * (ov c d * g3 (ps c d) (pce c d) x.2))) -/ ring
    --> a : ℕ;  A : a ∈ range ng;  b : ℕ;  B : b ∈ range ng;  c : ℕ;  C : c ∈ range ng;  d : ℕ
    --> D : d ∈ range ng
    --> ⊢ … * (ov a b * ov c d * FF (ps a b + ps c d) (‖pce a b - pce c d‖ ^ 2)) = c2 (↑i) a * c2 (↑j) b * c2 (↑k) c * c2 (↑l) d * eri a b c d
    · rw [nsq]; /-> ⊢ … * (ov a b * ov c d * FF (ps a b + ps c d) ((pce a b - pce c d).ofLp 0 ^ 2 + (pce a b - pce c d).ofLp 1 ^ 2 + (pce a b - pce c d).ofLp 2 ^ 2)) = … -/ simp [eri, pce, sum_range_succ, sq]
  --> H2 : HI (fun x => ∑ i, ∑ j, 1 / ‖x j - x i‖ * sla orb x ^ 2) (↑(#Gm) * ∑ i, ∑ j, (∑ a ∈ range ng, ∑ b ∈ range ng, ∑ c ∈ range ng, ∑ d ∈ range ng, c2 (↑i) a * c2 (↑i) b * c2 (↑j) c * c2 (↑j) d * eri a b c d - (if ↑i / 9 = ↑j / 9 then 1 else 0) * ∑ a ∈ range ng, ∑ b ∈ range ng, ∑ c ∈ range ng, ∑ d ∈ range ng, c2 (↑i) a * c2 (↑j) b * c2 (↑j) c * c2 (↑i) d * eri a b c d))
  refine ⟨sla orb, Gm.card, _, by unfold sla; fun_prop, slaP _, Nat.cast_pos.2 (card_pos.2 ⟨1, mG.2 fun _ => rfl⟩), U, sla0 O, fun i k => ?_, (H1.add (H2.mul (1/2))).cg (fun x => ?_) ?_⟩
  --> i : Fin 17;  k : Fin 3  ⊢ Integrable (fun x => PD (sla orb) i k x ^ 2) volume
  · have K (i j : Fin 17) := (HI.sum _ fun a A => HI.sum _ fun b B => ((prK (P A) (P B) k).mul 2).mul (c2 i a*c2 j b)).cg (g:=fun x => pd (orb i) k x*pd (orb j) k x) (fun x => by simp [orbD, ssm]) rfl
    --> K : ∀ (i j : Fin 17), HI (fun x => pd (orb i) k x * pd (orb j) k x) (∑ i_1 ∈ range ng, ∑ i_2 ∈ range ng, c2 (↑i) i_1 * c2 (↑j) i_2 * (2 * (ov i_1 i_2 * (2 / gs i_1 / gs i_2) * (ps i_1 i_2 / 2 + (pc i_1 i_2 ↑k - gp i_1 ↑k) * (pc i_1 i_2 ↑k - gp i_2 ↑k)))))
    refine ((HI.sum Gm fun σ a => HI.sum Gm fun τ b => (HI.one i (slaO O a b) (K (σ i) (τ i))).mul (sg σ*sg τ)).cg (fun x => ?_) rfl).1
    --> x : Fin 17 → Space
    --> ⊢ ∑ i_1 ∈ Gm, ∑ i_2 ∈ Gm, sg i_1 * sg i_2 * (pd (orb (i_1 i)) k (x i) * pd (orb (i_2 i)) k (x i) * ∏ k ∈ univ.erase i, orb (i_1 k) (x k) * orb (i_2 k) (x k)) = PD (sla orb) i k x ^ 2
    rw [← one_mul (_^2), slaD D, sqS]; simp only [prod_mul_distrib]
    --> ⊢ ∑ x_1 ∈ Gm, ∑ x_2 ∈ Gm, sg x_1 * sg x_2 * (pd (orb (x_1 i)) k (x i) * pd (orb (x_2 i)) k (x i) * ((∏ x_3 ∈ univ.erase i, orb (x_1 x_3) (x x_3)) * ∏ x_3 ∈ univ.erase i, orb (x_2 x_3) (x x_3))) = ∑ σ ∈ Gm, ∑ τ ∈ Gm, sg σ * sg τ * (1 * ((∏ j ∈ univ.erase i, orb (σ j) (x j)) * pd (orb (σ i)) k (x i) * ((∏ j ∈ univ.erase i, orb (τ j) (x j)) * pd (orb (τ i)) k (x i))))
    exact sum_congr rfl fun _ _ => sum_congr rfl fun _ _ => by ring
  --> x : Cf
  --> ⊢ ∑ i, (∑ k, 1 / 2 * PD (sla orb) i k x ^ 2 - vn (x i) * sla orb x ^ 2) + 1 / 2 * ∑ i, ∑ j, 1 / ‖x j - x i‖ * sla orb x ^ 2 = ∑ i, ∑ k, 1 / 2 * PD (sla orb) i k x ^ 2 + coulomb nuclei x * sla orb x ^ 2
  · simp only [coul, sum_sub_distrib, ← sum_mul]; /-> ⊢ ∑ x_1, ∑ k, 1 / 2 * PD (sla orb) x_1 k x ^ 2 - (∑ i, vn (x i)) * sla orb x ^ 2 + 1 / 2 * ((∑ i, ∑ i_1, 1 / ‖x i_1 - x i‖) * sla orb x ^ 2) = ∑ x_1, ∑ k, 1 / 2 * PD (sla orb) x_1 k x ^ 2 + ((∑ i, ∑ j, 1 / ‖x j - x i‖) / 2 - ∑ i, vn (x i)) * sla orb x ^ 2 -/ ring
  · rw [sum_range (n:=17), mul_add]; congr 1
    rw [show ∀ a b : ℝ, 1/2*(a*b)=a*(b/2) from fun _ _ => by ring]; congr 2
    simp only [mul_sum, ← sum_sub_distrib]
    simp only [sum_comm (s:=(univ : Finset (Fin 17))) (t:=range ng)]
    refine sum_congr rfl fun a _ => sum_congr rfl fun b _ => sum_congr rfl fun c _ => sum_congr rfl fun d _ => ?_
    --> a : ℕ;  x✝³ : a ∈ range ng;  b : ℕ;  x✝² : b ∈ range ng;  c : ℕ;  x✝¹ : c ∈ range ng;  d : ℕ
    --> x✝ : d ∈ range ng
    --> ⊢ ∑ x, ∑ x_1, (c2 (↑x) a * c2 (↑x) b * c2 (↑x_1) c * c2 (↑x_1) d * eri a b c d - (if ↑x / 9 = ↑x_1 / 9 then 1 else 0) * (c2 (↑x) a * c2 (↑x_1) b * c2 (↑x_1) c * c2 (↑x) d * eri a b c d)) = ((dm 0 a b + dm 1 a b) * (dm 0 c d + dm 1 c d) - dm 0 a d * dm 0 b c - dm 1 a d * dm 1 b c) * eri a b c d
    simp only [dm, sum_range, ← sum_add_distrib, sum_mul_sum, ← sum_sub_distrib]; simp only [sum_mul]
    refine sum_congr rfl fun i _ => sum_congr rfl fun j _ => ?_
    --> i : Fin 17;  x✝¹ : i ∈ univ;  j : Fin 17;  x✝ : j ∈ univ  ⊢ (long)
    rcases (by omega : i.1/9=0 ∨ i.1/9=1) with h|h <;> rcases (by omega : j.1/9=0 ∨ j.1/9=1) with k|k <;> simp only [h,k,if_true,if_false,zero_ne_one,one_ne_zero,Nat.cast_zero] <;> ring
class CS {X} [TopologicalSpace X] [MeasurableSpace X] (μ : Measure X) : Prop where
  k : ∃ K, IsCompact K ∧ ∀ᵐ x ∂μ, x ∈ K
instance (μ ν : Measure ℝ) [SFinite ν] [a : CS μ] [b : CS ν] : CS (μ.prod ν) := …  -- left out, as it's much like another proof
section
variable {X : Type} [NormedAddCommGroup X] [MeasurableSpace X] [BorelSpace X] {μ : Measure X} [c : CS μ] [IsProbabilityMeasure μ]
lemma ci {f : X → ℝ} (h : Continuous f) : Integrable f μ := by
  obtain ⟨K,k,a⟩ := c
  --> K : Set X;  k : IsCompact K;  a : ∀ᵐ (x : X) ∂μ, x ∈ K
  rw [← Measure.restrict_eq_self_of_ae_mem a]; /-> ⊢ Integrable f (μ.restrict K) -/ exact h.continuousOn.integrableOn_compact k
lemma cpar {f : ℝ × X → ℝ} (h : Continuous f) : Continuous fun t => ∫ x, f (t,x) ∂μ := by
  obtain ⟨K,k,a⟩ := c
  --> K : Set X;  k : IsCompact K;  a : ∀ᵐ (x : X) ∂μ, x ∈ K
  rw [← Measure.restrict_eq_self_of_ae_mem a]; /-> ⊢ Continuous fun t => ∫ (x : X) in K, f (t, x) ∂μ -/ exact continuous_parametric_integral_of_continuous (f:=fun t x => f (t,x)) h k
lemma dpar {f g : ℝ × X → ℝ} (h : Continuous f) (j : Continuous g) (d : ∀ t x, HasDerivAt (fun t => f (t,x)) (g (t,x)) t) (t) : HasDerivAt (fun t => ∫ x, f (t,x) ∂μ) (∫ x, g (t,x) ∂μ) t := by
  obtain ⟨K,k,a⟩ := c.k
  --> K : Set X;  k : IsCompact K;  a : ∀ᵐ (x : X) ∂μ, x ∈ K
  obtain ⟨B,b⟩ := ((isCompact_closedBall t 1).prod k).exists_bound_of_continuousOn j.continuousOn
  --> B : ℝ;  b : ∀ x ∈ Metric.closedBall t 1 ×ˢ K, ‖g x‖ ≤ B
  exact (hasDerivAt_integral_of_dominated_loc_of_deriv_le (F:=fun t x => f (t,x)) (F':=fun t x => g (t,x)) (bound:=fun _ => B) (Metric.closedBall_mem_nhds t one_pos) (.of_forall fun _ => (ci (by fun_prop)).1) (ci (by fun_prop)) (ci (by fun_prop)).1 (a.mono fun x p y q => b _ ⟨q,p⟩) (integrable_const _) (.of_forall fun x t _ => d t x)).2
macro "lin" l:(Lean.Parser.Tactic.location)? : tactic => `(tactic| simp (disch := exact ci (by fun_prop)) only [integral_add, integral_sub, integral_const_mul, integral_const, probReal_univ, one_smul] $[$l]?)
lemma jen {f : X → ℝ} (h : Continuous f) : (∫ x, f x ∂μ)^2 ≤ ∫ x, f x^2 ∂μ := by
  generalize e : ∫ x, f x ∂μ = m
  --> m : ℝ;  e : ∫ (x : X), f x ∂μ = m  ⊢ m ^ 2 ≤ ∫ (x : X), f x ^ 2 ∂μ
  have H : 0 ≤ ∫ x, f x^2-2*m*f x+m^2 ∂μ := integral_nonneg fun x => by dsimp; /-> x : X  ⊢ 0 ≤ f x ^ 2 - 2 * m * f x + m ^ 2 -/ nlinarith [sq_nonneg (f x-m)]
  lin at H; rw [e] at H; /-> H : 0 ≤ ∫ (a : X), f a ^ 2 ∂μ - 2 * m * m + m ^ 2 -/ linarith
lemma cov {u f G : X → ℝ} (a : Continuous u) (b : Continuous f) (d : Continuous G) (h : ∀ x y, (u x-u y)^2 ≤ (f x-f y)*(G x-G y)) : (∫ x, u x^2 ∂μ)-(∫ x, u x ∂μ)^2 ≤ ∫ x, f x*G x-(∫ x, f x ∂μ)*G x ∂μ := by
  have H y : 0 ≤ ∫ x, f x*G x-f y*G x-G y*f x+f y*G y-u x^2+2*u y*u x-u y^2 ∂μ := integral_nonneg fun x => by dsimp; /-> y x : X  ⊢ 0 ≤ f x * G x - f y * G x - G y * f x + f y * G y - u x ^ 2 + 2 * u y * u x - u y ^ 2 -/ linarith [h x y]
  have K : 0 ≤ ∫ y, (∫ x, f x*G x ∂μ)-(∫ x, G x ∂μ)*f y-(∫ x, f x ∂μ)*G y+f y*G y-(∫ x, u x^2 ∂μ)+2*(∫ x, u x ∂μ)*u y-u y^2 ∂μ := integral_nonneg fun y => by have := H y; lin at this; dsimp; /-> y : X;  this : 0 ≤ ∫ (a : X), f a * G a ∂μ - f y * ∫ (a : X), G a ∂μ - G y * ∫ (a : X), f a ∂μ + f y * G y - ∫ (a : X), u a ^ 2 ∂μ + 2 * u y * ∫ (a : X), u a ∂μ - u y ^ 2  ⊢ 0 ≤ ∫ (x : X), f x * G x ∂μ - (∫ (x : X), G x ∂μ) * f y - (∫ (x : X), f x ∂μ) * G y + f y * G y - ∫ (x : X), u x ^ 2 ∂μ + (2 * ∫ (x : X), u x ∂μ) * u y - u y ^ 2 -/ linarith
  lin at K ⊢; /-> K : 0 ≤ ∫ (x : X), f x * G x ∂μ - (∫ (x : X), G x ∂μ) * ∫ (a : X), f a ∂μ - (∫ (a : X), f a ∂μ) * ∫ (x : X), G x ∂μ + ∫ (x : X), f x * G x ∂μ - ∫ (x : X), u x ^ 2 ∂μ + (2 * ∫ (x : X), u x ∂μ) * ∫ (x : X), u x ∂μ - ∫ (x : X), u x ^ 2 ∂μ  ⊢ … ≤ ∫ (a : X), f a * G a ∂μ - (∫ (x : X), f x ∂μ) * ∫ (a : X), G a ∂μ -/ linarith
end
macro "ii" : tactic => `(tactic| exact Continuous.intervalIntegrable (by fun_prop) _ _)
macro "ilin" l:(Lean.Parser.Tactic.location)? : tactic => `(tactic| simp (disch := ii) only [intervalIntegral.integral_add, intervalIntegral.integral_sub, intervalIntegral.integral_const_mul] $[$l]?)
lemma ftc {f g : ℝ → ℝ} (d : ∀ x, HasDerivAt f (g x) x) (c : Continuous g) (a b) : ∫ x in a..b, g x = f b-f a := intervalIntegral.integral_eq_sub_of_hasDerivAt (fun x _ => d x) (c.intervalIntegrable _ _)
structure Iv where
  (a b α β W : ℝ)
  ab : a<b
  wa : 0≤α+β*a
  be : 0≤β
  Wp : 0<W
  We : W=(b-a)*(α+β*(a+b)/2)
def Iv.m (I : Iv) : Measure ℝ := (volume.restrict (Set.Ioc I.a I.b)).withDensity fun x => .ofReal ((I.α+I.β*x)/I.W)
lemma Iv.wn (I : Iv) {x} (h : I.a≤x) : 0≤I.α+I.β*x := by nlinarith [I.wa,I.be]
lemma Iv.int (I : Iv) (f : ℝ → ℝ) : ∫ x, f x ∂I.m = (∫ x in I.a..I.b, (I.α+I.β*x)*f x)/I.W := by
  rw [Iv.m, integral_withDensity_eq_integral_toReal_smul (by fun_prop) (by simp), intervalIntegral.integral_of_le I.ab.le, ← integral_div]
  --> ⊢ ∫ (x : ℝ) in Set.Ioc I.a I.b, (ENNReal.ofReal ((I.α + I.β * x) / I.W)).toReal • f x ∂volume = ∫ (a : ℝ) in Set.Ioc I.a I.b, (I.α + I.β * a) * f a / I.W ∂volume
  refine setIntegral_congr_fun measurableSet_Ioc fun x h => ?_
  --> x : ℝ;  h : x ∈ Set.Ioc I.a I.b
  --> ⊢ (ENNReal.ofReal ((I.α + I.β * x) / I.W)).toReal • f x = (I.α + I.β * x) * f x / I.W
  rw [ENNReal.toReal_ofReal (div_nonneg (I.wn h.1.le) I.Wp.le), smul_eq_mul]; /-> ⊢ (I.α + I.β * x) / I.W * f x = (I.α + I.β * x) * f x / I.W -/ ring
lemma Iv.poly (I : Iv) (f : ℝ → ℝ) (A B C) (h : ∀ x, f x=A+B*x+C*x^2) : ∫ x, f x ∂I.m = (A*I.α*(I.b-I.a)+(A*I.β+B*I.α)*(I.b^2-I.a^2)/2+(B*I.β+C*I.α)*(I.b^3-I.a^3)/3+C*I.β*(I.b^4-I.a^4)/4)/I.W := by
  rw [I.int, intervalIntegral.integral_congr (g:=fun x => A*I.α*x^0+(A*I.β+B*I.α)*x^1+(B*I.β+C*I.α)*x^2+C*I.β*x^3) fun x _ => by simp only [h]; /-> x : ℝ;  x✝ : x ∈ Set.uIcc I.a I.b  ⊢ (I.α + I.β * x) * (A + B * x + C * x ^ 2) = A * I.α * x ^ 0 + (A * I.β + B * I.α) * x ^ 1 + (B * I.β + C * I.α) * x ^ 2 + C * I.β * x ^ 3 -/ ring]
  --> ⊢ (∫ (x : ℝ) in I.a..I.b, A * I.α * x ^ 0 + (A * I.β + B * I.α) * x ^ 1 + (B * I.β + C * I.α) * x ^ 2 + C * I.β * x ^ 3) / I.W = …
  ilin; simp only [integral_pow]; push_cast; /-> ⊢ (A * I.α * ((I.b ^ 1 - I.a ^ 1) / (0 + 1)) + (A * I.β + B * I.α) * ((I.b ^ 2 - I.a ^ 2) / (1 + 1)) + (B * I.β + C * I.α) * ((I.b ^ 3 - I.a ^ 3) / (2 + 1)) + C * I.β * ((I.b ^ 4 - I.a ^ 4) / (3 + 1))) / I.W = … -/ ring
instance (I : Iv) : IsProbabilityMeasure I.m := by
  have : ∫ x, (1:ℝ) ∂I.m = 1 := by rw [I.poly _ 1 0 0 (by simp), div_eq_iff I.Wp.ne', I.We]; /-> ⊢ 1 * I.α * (I.b - I.a) + (1 * I.β + 0 * I.α) * (I.b ^ 2 - I.a ^ 2) / 2 + (0 * I.β + 0 * I.α) * (I.b ^ 3 - I.a ^ 3) / 3 + 0 * I.β * (I.b ^ 4 - I.a ^ 4) / 4 = 1 * ((I.b - I.a) * (I.α + I.β * (I.a + I.b) / 2)) -/ ring
  exact ⟨by simpa [Measure.real, ENNReal.toReal_eq_one_iff] using this⟩
lemma Iv.ae (I : Iv) : ∀ᵐ x ∂I.m, x ∈ Set.Icc I.a I.b := (withDensity_absolutelyContinuous _ _).ae_le ((ae_restrict_mem measurableSet_Ioc).mono fun _ h => Set.Ioc_subset_Icc_self h)
instance (I : Iv) : CS I.m := ⟨_, isCompact_Icc, I.ae⟩
lemma Iv.poin (I : Iv) {u v : ℝ → ℝ} (d : ∀ x, HasDerivAt u (v x) x) (c : Continuous v) : ∫ x, u x^2 ∂I.m ≤ (∫ x, u x ∂I.m)^2+(I.b-I.a)^2/6*∫ x, v x^2 ∂I.m := by
  obtain ⟨G,g⟩ : ∃ G : ℝ → ℝ, ∀ x, HasDerivAt G (v x^2) x := ⟨_, fun x => ((c.pow 2).integral_hasStrictDerivAt 0 x).hasDerivAt⟩
  have gc : Continuous G := continuous_iff_continuousAt.2 fun x => (g x).continuousAt
  have H := cov (μ:=I.m) (continuous_iff_continuousAt.2 fun x => (d x).continuousAt) continuous_id' gc fun x y => by
    --> x y : ℝ  ⊢ (u x - u y) ^ 2 ≤ (x - y) * (G x - G y)
    wlog h : y<x generalizing x y
    --> this : ∀ (x y : ℝ), y < x → (u x - u y) ^ 2 ≤ (x - y) * (G x - G y);  h : ¬y < x
    · rcases (not_lt.1 h).eq_or_lt with e|e; simp [e]; /-> e : x < y -/ linarith [this y x e]
    --> h : y < x
    obtain ⟨m,e⟩ : ∃ m, u x-u y=m*(x-y) := ⟨_, (div_mul_cancel₀ _ (sub_pos.2 h).ne').symm⟩
    have K : 0 ≤ ∫ t in y..x, v t^2-2*m*v t+m^2 := intervalIntegral.integral_nonneg h.le fun t _ => by nlinarith [sq_nonneg (v t-m)]
    ilin at K; rw [ftc g (by fun_prop), ftc d c, e, intervalIntegral.integral_const, smul_eq_mul] at K
    --> K : 0 ≤ G x - G y - 2 * m * (m * (x - y)) + (x - y) * m ^ 2
    rw [e]; /-> ⊢ (m * (x - y)) ^ 2 ≤ (x - y) * (G x - G y) -/ nlinarith [mul_nonneg (sub_pos.2 h).le K]
  --> H : ∫ (x : ℝ), u x ^ 2 ∂I.m - (∫ (x : ℝ), u x ∂I.m) ^ 2 ≤ ∫ (x : ℝ), x * G x - (∫ (x : ℝ), x ∂I.m) * G x ∂I.m
  have e := I.poly (fun x => x) 0 1 0 (by simp)
  --> e : ∫ (x : ℝ), x ∂I.m = (0 * I.α * (I.b - I.a) + (0 * I.β + 1 * I.α) * (I.b ^ 2 - I.a ^ 2) / 2 + (1 * I.β + 0 * I.α) * (I.b ^ 3 - I.a ^ 3) / 3 + 0 * I.β * (I.b ^ 4 - I.a ^ 4) / 4) / I.W
  generalize ∫ x, x ∂I.m = m at *
  --> m : ℝ;  H : ∫ (x : ℝ), u x ^ 2 ∂I.m - (∫ (x : ℝ), u x ∂I.m) ^ 2 ≤ ∫ (x : ℝ), x * G x - m * G x ∂I.m
  --> e : m = (0 * I.α * (I.b - I.a) + (0 * I.β + 1 * I.α) * (I.b ^ 2 - I.a ^ 2) / 2 + (1 * I.β + 0 * I.α) * (I.b ^ 3 - I.a ^ 3) / 3 + 0 * I.β * (I.b ^ 4 - I.a ^ 4) / 4) / I.W
  rw [eq_div_iff I.Wp.ne', I.We] at e
  --> e : m * ((I.b - I.a) * (I.α + I.β * (I.a + I.b) / 2)) = … + 0 * I.β * (I.b ^ 4 - I.a ^ 4) / 4
  rw [← sub_le_iff_le_add']; refine H.trans ?_
  --> ⊢ ∫ (x : ℝ), x * G x - m * G x ∂I.m ≤ (I.b - I.a) ^ 2 / 6 * ∫ (x : ℝ), v x ^ 2 ∂I.m
  rw [I.int, I.int, ← mul_div_assoc]; refine div_le_div_of_nonneg_right ?_ I.Wp.le
  --> ⊢ ∫ (x : ℝ) in I.a..I.b, (I.α + I.β * x) * (x * G x - m * G x) ≤ (I.b - I.a) ^ 2 / 6 * ∫ (x : ℝ) in I.a..I.b, (I.α + I.β * x) * v x ^ 2
  clear H
  obtain ⟨a,b,α,β,W,ab,wa,be,Wp,We⟩ := I; dsimp only at *
  --> a b α β W : ℝ;  ab : a < b;  wa : 0 ≤ α + β * a;  be : 0 ≤ β;  Wp : 0 < W
  --> We : W = (b - a) * (α + β * (a + b) / 2)
  --> e : m * ((b - a) * (α + β * (a + b) / 2)) = 0 * α * (b - a) + (0 * β + 1 * α) * (b ^ 2 - a ^ 2) / 2 + (1 * β + 0 * α) * (b ^ 3 - a ^ 3) / 3 + 0 * β * (b ^ 4 - a ^ 4) / 4
  --> ⊢ ∫ (x : ℝ) in a..b, (α + β * x) * (x * G x - m * G x) ≤ (b - a) ^ 2 / 6 * ∫ (x : ℝ) in a..b, (α + β * x) * v x ^ 2
  have ba := sub_pos.2 ab
  --> ba : 0 < b - a
  have wm : 0<α+β*(a+b)/2 := (mul_pos_iff_of_pos_left ba).1 (We ▸ Wp)
  have e : m*(α+β*(a+b)/2)=α*(a+b)/2+β*(a^2+a*b+b^2)/3 := mul_left_cancel₀ ba.ne' (by linear_combination e)
  have mm : (a+b)/2≤ m := le_of_mul_le_mul_right (by nlinarith [mul_nonneg be (sq_nonneg (b-a))]) wm
  let T x := (x-a)*(b-x)*(β/3*x+(α/2+β*((a+b)/3-m/2)))
  have t x : HasDerivAt T ((m-x)*(α+β*x)) x := ((((hasDerivAt_id' x).sub_const a).fun_mul ((hasDerivAt_id' x).const_sub b)).fun_mul (((hasDerivAt_id' x).const_mul (β/3)).add_const _)).congr_deriv (by linear_combination -e)
  have K := ftc (fun x => (t x).fun_mul (g x)) (by fun_prop) a b
  --> K : ∫ (x : ℝ) in a..b, (m - x) * (α + β * x) * G x + T x * v x ^ 2 = T b * G b - T a * G a
  rw [show T b*G b-T a*G a=0 by simp [T]] at K
  --> K : ∫ (x : ℝ) in a..b, (m - x) * (α + β * x) * G x + T x * v x ^ 2 = 0
  rw [← add_zero (∫ x in a..b, (α+β*x)*(x*G x-m*G x)), ← K, ← intervalIntegral.integral_add (by ii) (by ii), ← intervalIntegral.integral_const_mul]
  --> ⊢ ∫ (x : ℝ) in a..b, (α + β * x) * (x * G x - m * G x) + ((m - x) * (α + β * x) * G x + T x * v x ^ 2) ≤ ∫ (x : ℝ) in a..b, (b - a) ^ 2 / 6 * ((α + β * x) * v x ^ 2)
  refine intervalIntegral.integral_mono_on ab.le (by ii) (by ii) fun x ⟨p,q⟩ => ?_
  --> x : ℝ;  x✝ : x ∈ Set.Icc a b;  p : a ≤ x;  q : x ≤ b
  --> ⊢ (α + β * x) * (x * G x - m * G x) + ((m - x) * (α + β * x) * G x + T x * v x ^ 2) ≤ (b - a) ^ 2 / 6 * ((α + β * x) * v x ^ 2)
  rw [← sub_nonneg] at p q mm
  --> mm : 0 ≤ m - (a + b) / 2;  p : 0 ≤ x - a;  q : 0 ≤ b - x
  have : T x ≤ (b-a)^2/6*(α+β*x) := by
    have : 0 ≤ (α+β*a)*((b+a-2*x)^2+(x-a)*(b-x))/6+β*(x-a)*(b-x)*(m-(a+b)/2)/2+β*(x-a)*((b+a-2*x)^2+(x-a)*(b-x)+(x-a)^2)/12 := by positivity
    simp only [T]; /-> ⊢ (x - a) * (b - x) * (β / 3 * x + (α / 2 + β * ((a + b) / 3 - m / 2))) ≤ (b - a) ^ 2 / 6 * (α + β * x) -/ linarith
  linear_combination v x^2*this
lemma Iv.flux (I : Iv) {u v s : ℝ → ℝ} (d : ∀ x, HasDerivAt u (v x) x) (c : Continuous v) {k D} (K : 0<k) (ds : ∀ x, HasDerivAt s (D*(I.α+I.β*x)) x) (l : ℝ → ℝ) (lc : Continuous l) (h : ∀ x ∈ Set.Ioo I.a I.b, 0<I.α+I.β*x ∧ s x^2≤(I.α+I.β*x)^2*l x) : 2*(s I.b*u I.b-s I.a*u I.a)/I.W ≤ k*(∫ x, v x^2 ∂I.m)+2*D*(∫ x, u x ∂I.m)+1/k*∫ x, l x ∂I.m := by
  have : Continuous u := continuous_iff_continuousAt.2 fun x => (d x).continuousAt
  have : Continuous s := continuous_iff_continuousAt.2 fun x => (ds x).continuousAt
  refine le_of_le_of_eq (b:=∫ x, k*v x^2+2*D*u x+1/k*l x ∂I.m) ?_ (by lin)
  --> ⊢ 2 * (s I.b * u I.b - s I.a * u I.a) / I.W ≤ ∫ (x : ℝ), k * v x ^ 2 + 2 * D * u x + 1 / k * l x ∂I.m
  rw [I.int, ← ftc (fun x => (ds x).fun_mul (d x)) (by fun_prop), ← intervalIntegral.integral_const_mul]
  --> ⊢ (∫ (x : ℝ) in I.a..I.b, 2 * (D * (I.α + I.β * x) * u x + s x * v x)) / I.W ≤ (∫ (x : ℝ) in I.a..I.b, (I.α + I.β * x) * (k * v x ^ 2 + 2 * D * u x + 1 / k * l x)) / I.W
  refine div_le_div_of_nonneg_right (intervalIntegral.integral_mono_on_of_le_Ioo I.ab.le (by ii) (by ii) fun x p => ?_) I.Wp.le
  --> x : ℝ;  p : x ∈ Set.Ioo I.a I.b
  --> ⊢ 2 * (D * (I.α + I.β * x) * u x + s x * v x) ≤ (I.α + I.β * x) * (k * v x ^ 2 + 2 * D * u x + 1 / k * l x)
  obtain ⟨a,b⟩ := h x p
  --> a : 0 < I.α + I.β * x;  b : s x ^ 2 ≤ (I.α + I.β * x) ^ 2 * l x
  generalize I.α+I.β*x=w at *
  --> w : ℝ;  a : 0 < w;  b : s x ^ 2 ≤ w ^ 2 * l x
  --> ⊢ 2 * (D * w * u x + s x * v x) ≤ w * (k * v x ^ 2 + 2 * D * u x + 1 / k * l x)
  refine le_of_mul_le_mul_left ?_ (mul_pos a K)
  --> ⊢ w * k * (2 * (D * w * u x + s x * v x)) ≤ w * k * (w * (k * v x ^ 2 + 2 * D * u x + 1 / k * l x))
  linear_combination b+sq_nonneg (k*w*v x-s x)-w^2*l x*mul_inv_cancel₀ K.ne'
def Iv.FL (I : Iv) : Prop := ∀ {u v : ℝ → ℝ}, (∀ x, HasDerivAt u (v x) x) → Continuous v → ∀ k>0, ∀ p q : ℝ, 2*((I.α+I.β*I.b)*q*u I.b-(I.α+I.β*I.a)*p*u I.a) ≤ I.W*k*(∫ x, v x^2 ∂I.m)+2*((I.α+I.β*I.b)*q-(I.α+I.β*I.a)*p)*(∫ x, u x ∂I.m)+I.W/(2*k)*(p^2+q^2)
lemma Iv.fl (I : Iv) : I.FL := by
  intro u v d c k K p q
  --> u v : ℝ → ℝ;  d : ∀ (x : ℝ), HasDerivAt u (v x) x;  c : Continuous v;  k : ℝ;  K : k > 0;  p q : ℝ
  --> ⊢ 2 * ((I.α + I.β * I.b) * q * u I.b - (I.α + I.β * I.a) * p * u I.a) ≤ I.W * k * ∫ (x : ℝ), v x ^ 2 ∂I.m + 2 * ((I.α + I.β * I.b) * q - (I.α + I.β * I.a) * p) * ∫ (x : ℝ), u x ∂I.m + I.W / (2 * k) * (p ^ 2 + q ^ 2)
  have Wp := I.Wp
  --> Wp : 0 < I.W
  let t x := (x-I.a)*(I.α+I.β*(I.a+x)/2)/I.W
  have dt x : HasDerivAt t ((I.α+I.β*x)/I.W) x := ((((hasDerivAt_id' x).sub_const _).fun_mul (((((hasDerivAt_id' x).const_add _).const_mul _).div_const 2).const_add _)).div_const _).congr_deriv (by ring)
  have ta : t I.a=0 := by simp [t]
  have tb : t I.b=1 := by simp only [t, ← I.We]; /-> ⊢ I.W / I.W = 1 -/ exact div_self Wp.ne'
  have tc : Continuous t := by fun_prop
  have ti : ∫ x, t x ∂I.m=1/2 := by
    rw [I.int, ← intervalIntegral.integral_div, ftc (fun x => (((dt x).fun_mul (dt x)).div_const 2).congr_deriv (by ring)) (by fun_prop), ta, tb]; /-> ⊢ 1 * 1 / 2 - 0 * 0 / 2 = 1 / 2 -/ norm_num
  set A := I.α+I.β*I.a; set B := I.α+I.β*I.b
  --> ⊢ 2 * (B * q * u I.b - A * p * u I.a) ≤ I.W * k * ∫ (x : ℝ), v x ^ 2 ∂I.m + 2 * (B * q - A * p) * ∫ (x : ℝ), u x ∂I.m + I.W / (2 * k) * (p ^ 2 + q ^ 2)
  have H := I.flux d c (D:=(B*q-A*p)/I.W) K (fun x => (((dt x).const_mul (B*q-A*p)).add_const (A*p)).congr_deriv (by ring)) (fun x => (q^2-p^2)*t x+p^2) (by fun_prop) fun x ⟨a,b⟩ => by
    --> x : ℝ;  x✝ : x ∈ Set.Ioo I.a I.b;  a : I.a < x;  b : x < I.b
    --> ⊢ 0 < I.α + I.β * x ∧ ((B * q - A * p) * t x + A * p) ^ 2 ≤ (I.α + I.β * x) ^ 2 * ((q ^ 2 - p ^ 2) * t x + p ^ 2)
    have wa := I.wa; have be := I.be; have We := I.We
    --> wa : 0 ≤ I.α + I.β * I.a;  be : 0 ≤ I.β;  We : I.W = (I.b - I.a) * (I.α + I.β * (I.a + I.b) / 2)
    have w : 0<I.α+I.β*x := by
      rcases be.eq_or_lt with e|e
      --> e : 0 = I.β
      · rw [← e] at We ⊢; /-> We : I.W = (I.b - I.a) * (I.α + 0 * (I.a + I.b) / 2)  ⊢ 0 < I.α + 0 * x -/ nlinarith
      --> e : 0 < I.β
      · nlinarith
    have t0 : 0≤t x := div_nonneg (mul_nonneg (by linarith) (by linarith)) Wp.le
    have t1 : t x≤1 := (div_le_one Wp).2 (by nlinarith [mul_pos (sub_pos.2 b) (add_pos_of_pos_of_nonneg w (I.wn I.ab.le))])
    have e : (I.α+I.β*x)^2=A^2+(B^2-A^2)*t x := by simp only [t,A,B]; field_simp; rw [We]; /-> ⊢ (I.α + I.β * x) ^ 2 * 2 * ((I.b - I.a) * (I.α + I.β * (I.a + I.b) / 2)) = (I.α + I.β * I.a) ^ 2 * 2 * ((I.b - I.a) * (I.α + I.β * (I.a + I.b) / 2)) + ((I.α + I.β * I.b) ^ 2 - (I.α + I.β * I.a) ^ 2) * (x - I.a) * (I.α * 2 + I.β * (I.a + x)) -/ ring
    refine ⟨w,?_⟩; rw [e]; /-> ⊢ ((B * q - A * p) * t x + A * p) ^ 2 ≤ (A ^ 2 + (B ^ 2 - A ^ 2) * t x) * ((q ^ 2 - p ^ 2) * t x + p ^ 2) -/ linarith [mul_nonneg (mul_nonneg t0 (sub_nonneg.2 t1)) (sq_nonneg (A*q-B*p))]
  --> H : 2 * (((B * q - A * p) * t I.b + A * p) * u I.b - ((B * q - A * p) * t I.a + A * p) * u I.a) / I.W ≤ k * ∫ (x : ℝ), v x ^ 2 ∂I.m + 2 * ((B * q - A * p) / I.W) * ∫ (x : ℝ), u x ∂I.m + 1 / k * ∫ (x : ℝ), (q ^ 2 - p ^ 2) * t x + p ^ 2 ∂I.m
  lin at H; rw [ta,tb,ti,div_le_iff₀ Wp] at H
  --> H : 2 * (((B * q - A * p) * 1 + A * p) * u I.b - ((B * q - A * p) * 0 + A * p) * u I.a) ≤ (… + 1 / k * ((q ^ 2 - p ^ 2) * (1 / 2) + p ^ 2)) * I.W
  refine le_trans (le_of_eq (by ring)) (H.trans_eq ?_); field_simp; /-> ⊢ k * 2 * ((k * ∫ (x : ℝ), v x ^ 2 ∂I.m) * I.W + …) + I.W * (q ^ 2 - p ^ 2 + 2 * p ^ 2) = k * 2 * ((k * ∫ (x : ℝ), v x ^ 2 ∂I.m) * I.W + 2 * (B * q - A * p) * ∫ (x : ℝ), u x ∂I.m) + I.W * (p ^ 2 + q ^ 2) -/ ring
def Flux (X U R wa wb ta tb : ℝ) := ∀ p q : ℝ, 2*(q*tb-p*ta) ≤ X+2*(wb*q-wa*p)*U+R*(p^2+q^2)
lemma chain (n : ℕ) (X U R w t : ℕ → ℝ) (h : ∀ i<n, Flux (X i) (U i) (R i) (w i) (w (i+1)) (t i) (t (i+1))) : ∑ i ∈ range n, (if i+1<n then w (i+1)^2/(R i+R (i+1)) else 0)*(U (i+1)-U i)^2 ≤ ∑ i ∈ range n, X i := by
  let p i := if 0< i ∧ i<n then w i*(U i-U (i-1))/(R (i-1)+R i) else 0
  let T i := 2*p i*(t i-w i*U i)+R i*p i^2
  have e : ∑ i ∈ range n, (T (i+1)-T i)=0 := by rw [sum_range_sub]; /-> ⊢ T n - T 0 = 0 -/ simp [T,p]
  rw [← sub_nonneg, ← sum_sub_distrib]; refine e.ge.trans (sum_le_sum fun i a => ?_)
  --> i : ℕ;  a : i ∈ range n
  --> ⊢ T (i + 1) - T i ≤ X i - (if i + 1 < n then w (i + 1) ^ 2 / (R i + R (i + 1)) else 0) * (U (i + 1) - U i) ^ 2
  have H := h i (mem_range.1 a) (p i) (p (i+1))
  --> H : 2 * (p (i + 1) * t (i + 1) - p i * t i) ≤ X i + 2 * (w (i + 1) * p (i + 1) - w i * p i) * U i + R i * (p i ^ 2 + p (i + 1) ^ 2)
  have : (if i+1<n then w (i+1)^2/(R i+R (i+1)) else 0)*(U (i+1)-U i)^2=2*p (i+1)*w (i+1)*(U (i+1)-U i)-(R i+R (i+1))*p (i+1)^2 := by
    simp only [p, Nat.succ_pos, true_and, Nat.add_sub_cancel]; split_ifs
    --> h✝ : i + 1 < n
    --> ⊢ w (i + 1) ^ 2 / (R i + R (i + 1)) * (U (i + 1) - U i) ^ 2 = 2 * (w (i + 1) * (U (i + 1) - U i) / (R i + R (i + 1))) * w (i + 1) * (U (i + 1) - U i) - (R i + R (i + 1)) * (w (i + 1) * (U (i + 1) - U i) / (R i + R (i + 1))) ^ 2
    · by_cases z : R i+R (i+1)=0; simp [z]; field_simp; /-> z : ¬R i + R (i + 1) = 0  ⊢ w (i + 1) ^ 2 * (U (i + 1) - U i) ^ 2 = w (i + 1) ^ 2 * (U (i + 1) - U i) ^ 2 * (2 - 1) -/ ring
    --> h✝ : ¬i + 1 < n
    --> ⊢ 0 * (U (i + 1) - U i) ^ 2 = 2 * 0 * w (i + 1) * (U (i + 1) - U i) - (R i + R (i + 1)) * 0 ^ 2
    · simp
  simp only [T]; /-> ⊢ 2 * p (i + 1) * (t (i + 1) - w (i + 1) * U (i + 1)) + R (i + 1) * p (i + 1) ^ 2 - (2 * p i * (t i - w i * U i) + R i * p i ^ 2) ≤ … -/ linarith
lemma flux2 (I J : Iv) {u v : ℝ × ℝ → ℝ} (a : Continuous u) (b : Continuous v) (d : ∀ x y, HasDerivAt (fun x => u (x,y)) (v (x,y)) x) {k} (K : 0<k) : Flux (I.W*J.W*k*∫ x, v x^2 ∂I.m.prod J.m) (∫ x, u x ∂I.m.prod J.m) (I.W*J.W/(2*k)) ((I.α+I.β*I.a)*J.W) ((I.α+I.β*I.b)*J.W) ((I.α+I.β*I.a)*J.W*∫ y, u (I.a,y) ∂J.m) ((I.α+I.β*I.b)*J.W*∫ y, u (I.b,y) ∂J.m) := by
  intro p q
  --> p q : ℝ
  --> ⊢ 2 * (q * … - p * ((I.α + I.β * I.a) * J.W * ∫ (y : ℝ), u (I.a, y) ∂J.m)) ≤ I.W * J.W * k * ∫ (x : ℝ × ℝ), v x ^ 2 ∂I.m.prod J.m + 2 * ((I.α + I.β * I.b) * J.W * q - (I.α + I.β * I.a) * J.W * p) * ∫ (x : ℝ × ℝ), u x ∂I.m.prod J.m + I.W * J.W / (2 * k) * (p ^ 2 + q ^ 2)
  rw [integral_prod_symm _ (ci (by fun_prop)), integral_prod_symm _ (ci a)]
  --> ⊢ … ≤ I.W * J.W * k * ∫ (y : ℝ), ∫ (x : ℝ), v (x, y) ^ 2 ∂I.m ∂J.m + … * ∫ (y : ℝ), ∫ (x : ℝ), u (x, y) ∂I.m ∂J.m + …
  have c1 := cpar (μ:=I.m) (f:=fun x => u (x.2,x.1)) (by fun_prop)
  --> c1 : Continuous fun t => ∫ (x : ℝ), u ((t, x).2, (t, x).1) ∂I.m
  have c2 := cpar (μ:=I.m) (f:=fun x => v (x.2,x.1)^2) (by fun_prop)
  --> c2 : Continuous fun t => ∫ (x : ℝ), v ((t, x).2, (t, x).1) ^ 2 ∂I.m
  have H y := sub_nonneg.2 (I.fl (fun x => d x y) (by fun_prop) k K p q)
  --> H : ∀ (y : ℝ), 0 ≤ I.W * k * ∫ (x : ℝ), v (x, y) ^ 2 ∂I.m + 2 * ((I.α + I.β * I.b) * q - (I.α + I.β * I.a) * p) * ∫ (x : ℝ), u (x, y) ∂I.m + I.W / (2 * k) * (p ^ 2 + q ^ 2) - 2 * ((I.α + I.β * I.b) * q * u (I.b, y) - (I.α + I.β * I.a) * p * u (I.a, y))
  obtain ⟨f,e⟩ : ∃ f : ℝ → ℝ, ∀ y, ∫ x, u (x,y) ∂I.m=f y := ⟨_,fun _ => rfl⟩
  obtain ⟨g,e'⟩ : ∃ f : ℝ → ℝ, ∀ y, ∫ x, v (x,y)^2 ∂I.m=f y := ⟨_,fun _ => rfl⟩
  simp only [e,e'] at c1 c2 H ⊢
  --> c1 : Continuous fun t => f t;  c2 : Continuous fun t => g t
  --> H : ∀ (y : ℝ), 0 ≤ I.W * k * g y + … * f y + I.W / (2 * k) * (p ^ 2 + q ^ 2) - …
  --> ⊢ … ≤ I.W * J.W * k * ∫ (y : ℝ), g y ∂J.m + … * ∫ (y : ℝ), f y ∂J.m + …
  have L := integral_nonneg (μ:=J.m) (Pi.le_def.2 H)
  --> L : 0 ≤ ∫ (x : ℝ), I.W * k * g x + 2 * ((I.α + I.β * I.b) * q - (I.α + I.β * I.a) * p) * f x + I.W / (2 * k) * (p ^ 2 + q ^ 2) - 2 * ((I.α + I.β * I.b) * q * u (I.b, x) - (I.α + I.β * I.a) * p * u (I.a, x)) ∂J.m
  lin at L; /-> L : 0 ≤ I.W * k * ∫ (a : ℝ), g a ∂J.m + … * ∫ (a : ℝ), f a ∂J.m + I.W / (2 * k) * (p ^ 2 + q ^ 2) - 2 * ((I.α + I.β * I.b) * q * ∫ (a : ℝ), u (I.b, a) ∂J.m - (I.α + I.β * I.a) * p * ∫ (a : ℝ), u (I.a, a) ∂J.m) -/ linear_combination mul_nonneg J.Wp.le L
lemma poin2 (I J : Iv) {u v w : ℝ × ℝ → ℝ} (a : Continuous u) (b : Continuous v) (c : Continuous w) (d : ∀ x y, HasDerivAt (fun x => u (x,y)) (v (x,y)) x) (e : ∀ x y, HasDerivAt (fun y => u (x,y)) (w (x,y)) y) : ∫ x, u x^2 ∂I.m.prod J.m ≤ (∫ x, u x ∂I.m.prod J.m)^2+(I.b-I.a)^2/6*(∫ x, v x^2 ∂I.m.prod J.m)+(J.b-J.a)^2/6*∫ x, w x^2 ∂I.m.prod J.m := by
  repeat rw [integral_prod _ (ci (by fun_prop))]
  --> ⊢ ∫ (x : ℝ), ∫ (y : ℝ), u (x, y) ^ 2 ∂J.m ∂I.m ≤ (∫ (x : ℝ), ∫ (y : ℝ), u (x, y) ∂J.m ∂I.m) ^ 2 + (I.b - I.a) ^ 2 / 6 * ∫ (x : ℝ), ∫ (y : ℝ), v (x, y) ^ 2 ∂J.m ∂I.m + (J.b - J.a) ^ 2 / 6 * ∫ (x : ℝ), ∫ (y : ℝ), w (x, y) ^ 2 ∂J.m ∂I.m
  have S {f : ℝ × ℝ → ℝ} (h : Continuous f) : Integrable (fun x => ∫ y, f (x,y)^2 ∂J.m) I.m := ci (cpar (h.pow 2))
  have T {f : ℝ × ℝ → ℝ} (h : Continuous f) : Integrable (fun x => (∫ y, f (x,y) ∂J.m)^2) I.m := ci ((cpar h).pow 2)
  have A := I.poin (dpar (μ:=J.m) a b d) (cpar b)
  --> A : ∫ (x : ℝ), (∫ (x_1 : ℝ), u (x, x_1) ∂J.m) ^ 2 ∂I.m ≤ (∫ (x : ℝ), ∫ (x_1 : ℝ), u (x, x_1) ∂J.m ∂I.m) ^ 2 + (I.b - I.a) ^ 2 / 6 * ∫ (x : ℝ), (∫ (x_1 : ℝ), v (x, x_1) ∂J.m) ^ 2 ∂I.m
  have B := integral_mono (T b) (S b) fun x => jen (by fun_prop)
  --> B : ∫ (x : ℝ), (∫ (y : ℝ), v (x, y) ∂J.m) ^ 2 ∂I.m ≤ ∫ (x : ℝ), ∫ (y : ℝ), v (x, y) ^ 2 ∂J.m ∂I.m
  have C := integral_mono (S a) ((T a).add ((S c).const_mul ((J.b-J.a)^2/6))) fun x => J.poin (e x) (by fun_prop)
  --> C : ∫ (x : ℝ), ∫ (y : ℝ), u (x, y) ^ 2 ∂J.m ∂I.m ≤ ∫ (x : ℝ), ((fun x => (∫ (y : ℝ), u (x, y) ∂J.m) ^ 2) + fun x => (J.b - J.a) ^ 2 / 6 * ∫ (y : ℝ), w (x, y) ^ 2 ∂J.m) x ∂I.m
  rw [integral_add' (T a) ((S c).const_mul _), integral_const_mul] at C
  --> C : … ≤ ∫ (a : ℝ), (∫ (y : ℝ), u (a, y) ∂J.m) ^ 2 ∂I.m + (J.b - J.a) ^ 2 / 6 * ∫ (a : ℝ), ∫ (y : ℝ), w (a, y) ^ 2 ∂J.m ∂I.m
  linear_combination A+C+(I.b-I.a)^2/6*B
lemma pot2 (I J : Iv) {u δ : ℝ × ℝ → ℝ} (a : Continuous u) (b : Continuous δ) (V) {o η : ℝ} (h : 0<η) (z : ∫ x, δ x ∂I.m.prod J.m=0) (O : ∀ x, x.1 ∈ Set.Icc I.a I.b → x.2 ∈ Set.Icc J.a J.b → |δ x|≤o) : (V-o^2/η)*(∫ x, u x ∂I.m.prod J.m)^2 ≤ (∫ x, (V+δ x)*u x^2 ∂I.m.prod J.m)+max 0 (η+o-V)*((∫ x, u x^2 ∂I.m.prod J.m)-(∫ x, u x ∂I.m.prod J.m)^2) := by
  generalize e : ∫ x, u x ∂I.m.prod J.m=m
  --> m : ℝ;  e : ∫ (x : ℝ × ℝ), u x ∂I.m.prod J.m = m
  --> ⊢ (V - o ^ 2 / η) * m ^ 2 ≤ … + max 0 (η + o - V) * (… - m ^ 2)
  have k := le_max_right 0 (η+o-V)
  --> k : η + o - V ≤ max 0 (η + o - V)
  generalize max 0 (η+o-V)=K at *
  --> K : ℝ;  k : η + o - V ≤ K  ⊢ (V - o ^ 2 / η) * m ^ 2 ≤ … + K * …
  have H : 0 ≤ ∫ x, (V+δ x)*u x^2+K*u x^2-2*m*(K+V)*u x-m^2*δ x+m^2*(K+V+o^2/η) ∂I.m.prod J.m := integral_nonneg_of_ae (by
    --> ⊢ 0 ≤ᵐ[I.m.prod J.m] fun x => (V + δ x) * u x ^ 2 + K * u x ^ 2 - 2 * m * (K + V) * u x - m ^ 2 * δ x + m ^ 2 * (K + V + o ^ 2 / η)
    filter_upwards [Measure.quasiMeasurePreserving_fst.ae I.ae, Measure.quasiMeasurePreserving_snd.ae J.ae] with x p q
    --> x : ℝ × ℝ;  p : x.1 ∈ Set.Icc I.a I.b;  q : x.2 ∈ Set.Icc J.a J.b
    --> ⊢ 0 x ≤ (V + δ x) * u x ^ 2 + K * u x ^ 2 - 2 * m * (K + V) * u x - m ^ 2 * δ x + m ^ 2 * (K + V + o ^ 2 / η)
    obtain ⟨l,r⟩ := abs_le.1 (O x p q)
    --> l : -o ≤ δ x;  r : δ x ≤ o
    have A : -2*δ x*m*(u x-m)-η*(u x-m)^2 ≤ m^2*o^2/η := by
      rw [le_div_iff₀ h]; /-> ⊢ (-2 * δ x * m * (u x - m) - η * (u x - m) ^ 2) * η ≤ m ^ 2 * o ^ 2 -/ linear_combination m^2*sq_le_sq' l r+sq_nonneg (δ x*m+η*(u x-m))
    dsimp; /-> ⊢ 0 ≤ (V + δ x) * u x ^ 2 + K * u x ^ 2 - 2 * m * (K + V) * u x - m ^ 2 * δ x + m ^ 2 * (K + V + o ^ 2 / η) -/ linear_combination A+(u x-m)^2*(k+l))
  lin at H; rw [e,z] at H; /-> H : 0 ≤ ∫ (a : ℝ × ℝ), (V + δ a) * u a ^ 2 ∂I.m.prod J.m + K * ∫ (a : ℝ × ℝ), u a ^ 2 ∂I.m.prod J.m - 2 * m * (K + V) * m - m ^ 2 * 0 + m ^ 2 * (K + V + o ^ 2 / η) -/ linarith
def eb (m : ℕ) (t : ℝ) := if m=0 then 1 else if m=1 then cos t else sin t
@[fun_prop] lemma ebc (m) : Continuous (eb m) := by unfold eb; /-> ⊢ Continuous fun t => if m = 0 then 1 else if m = 1 then cos t else sin t -/ split_ifs <;> fun_prop
def ew (m : ℕ) := if m=0 then 1/(2*π) else 1/π
lemma ewp (m) : 0<ew m := by unfold ew; /-> ⊢ 0 < if m = 0 then 1 / (2 * π) else 1 / π -/ split_ifs <;> positivity
def co (m) (f : ℝ → ℝ) := ∫ t in -π..π, eb m t*f t
def df (f : ℝ → ℝ) := (∫ t in -π..π, f t^2)-∑ m ∈ range 3, ew m*co m f^2
def rs (f : ℝ → ℝ) (t) := f t-∑ m ∈ range 3, ew m*co m f*eb m t
lemma dfe {f} (c : Continuous f) : df f=∫ t in -π..π, rs f t^2 := by
  have H (a b d t : ℝ) : (f t-(a*eb 0 t+b*eb 1 t+d*eb 2 t))^2 = f t^2-2*a*(eb 0 t*f t)-2*b*(eb 1 t*f t)-2*d*(eb 2 t*f t)+a^2+b^2*cos t^2+d^2*sin t^2+2*a*b*cos t+2*a*d*sin t+2*b*d*(sin t*cos t) := by simp [eb]; /-> ⊢ (f t - (a + b * cos t + d * sin t)) ^ 2 = f t ^ 2 - 2 * a * f t - 2 * b * (cos t * f t) - 2 * d * (sin t * f t) + a ^ 2 + b ^ 2 * cos t ^ 2 + d ^ 2 * sin t ^ 2 + 2 * a * b * cos t + 2 * a * d * sin t + 2 * b * d * (sin t * cos t) -/ ring
  simp only [df, rs, sum_range_succ, sum_range_zero, zero_add, H]; ilin
  simp only [← co.eq_1]; simp [integral_sin_mul_cos₁, ew]; field_simp; /-> ⊢ 2 * ((π * ∫ (t : ℝ) in -π..π, f t ^ 2) * 2 - (co 0 f ^ 2 + 2 * co 1 f ^ 2 + 2 * co 2 f ^ 2)) = 2 ^ 2 * ((π * ∫ (t : ℝ) in -π..π, f t ^ 2) - co 0 f ^ 2 - 2 * co 1 f ^ 2 - 2 * co 2 f ^ 2) + co 0 f ^ 2 * (1 + 1) + 2 ^ 2 * co 1 f ^ 2 + 2 ^ 2 * co 2 f ^ 2 -/ ring
lemma wirt {f g : ℝ → ℝ} (d : ∀ x, HasDerivAt f (g x) x) (c : Continuous g) (p : f π=f (-π)) : 4*df f+ew 1*co 1 f^2+ew 2*co 2 f^2 ≤ ∫ t in -π..π, g t^2 := by
  have a : Continuous f := continuous_iff_continuousAt.2 fun x => (d x).continuousAt
  have h : -π<π := by linarith [pi_pos]
  have P {f : ℝ → ℝ} (c : Continuous f) := hasSum_sq_fourierCoeffOn (f:=fun x => (f x:ℂ)) h ((memLp_two_iff_integrable_sq_norm (Continuous.aestronglyMeasurable (by fun_prop))).2 (Continuous.integrableOn_Ioc (by fun_prop)))
  --> P : ∀ {f : ℝ → ℝ}, Continuous f → HasSum (fun i => ‖fourierCoeffOn h (fun x => ↑(f x)) i‖ ^ 2) ((π - -π)⁻¹ • ∫ (x : ℝ) in -π..π, ‖↑(f x)‖ ^ 2)
  let A n := ‖fourierCoeffOn h (fun x => (f x:ℂ)) n‖^2
  have E (n : ℤ) : A n=((∫ t in -π..π, cos (n*t)*f t)^2+(∫ t in -π..π, sin (n*t)*f t)^2)/(2*π)^2 := by
    have e (x : ℝ) : fourier (-n) (x : AddCircle (π- -π)) • (f x:ℂ) = ((cos (n*x)*f x:ℝ):ℂ)-Complex.I*((sin (n*x)*f x:ℝ):ℂ) := by
      rw [fourier_coe_apply, show 2*π*Complex.I*(-n:ℤ)*x/((π- -π:ℝ):ℂ) = -(n*x)*Complex.I by push_cast; rw [sub_neg_eq_add, ← two_mul]; field_simp, Complex.exp_mul_I]; simp; /-> ⊢ (Complex.cos (↑n * ↑x) + -(Complex.sin (↑n * ↑x) * Complex.I)) * ↑(f x) = Complex.cos (↑n * ↑x) * ↑(f x) - Complex.I * (Complex.sin (↑n * ↑x) * ↑(f x)) -/ ring
    simp only [A, fourierCoeffOn_eq_integral, e]; ilin
    --> ⊢ ‖(1 / (π - -π)) • ((∫ (x : ℝ) in -π..π, ↑(cos (↑n * x) * f x)) - Complex.I * ∫ (x : ℝ) in -π..π, ↑(sin (↑n * x) * f x))‖ ^ 2 = …
    simp only [intervalIntegral.integral_ofReal]
    --> ⊢ ‖(1 / (π - -π)) • (↑(∫ (x : ℝ) in -π..π, cos (↑n * x) * f x) - Complex.I * ↑(∫ (x : ℝ) in -π..π, sin (↑n * x) * f x))‖ ^ 2 = ((∫ (x : ℝ) in -π..π, cos (↑n * x) * f x) ^ 2 + (∫ (x : ℝ) in -π..π, sin (↑n * x) * f x) ^ 2) / (2 * π) ^ 2
    rw [norm_smul, mul_pow, Complex.sq_norm, Complex.normSq_apply]; simp; field_simp; /-> ⊢ … * 2 ^ 2 = (1 + 1) ^ 2 * ((∫ (x : ℝ) in -π..π, cos (↑n * x) * f x) ^ 2 + (∫ (x : ℝ) in -π..π, sin (↑n * x) * f x) ^ 2) -/ ring
  have D (n : ℤ) : (n:ℝ)^2*A n ≤ ‖fourierCoeffOn h (fun x => (g x:ℂ)) n‖^2 := by
    by_cases z : n=0; /-> z : n = 0 -/ simp [z]
    --> z : ¬n = 0
    simp only [A]; rw [fourierCoeffOn_of_hasDerivAt h z (fun x _ => (d x).ofReal_comp) (by ii)]
    --> ⊢ ↑n ^ 2 * ‖1 / (-2 * ↑π * Complex.I * ↑n) * ((fourier (-n)) ↑(-π) * (↑(f π) - ↑(f (-π))) - (↑π - ↑(-π)) * …)‖ ^ 2 ≤ ‖fourierCoeffOn h (fun x => ↑(g x)) n‖ ^ 2
    simp [p, ← two_mul, mul_pow]; apply le_of_eq; /-> ⊢ ↑n ^ 2 * ((↑n ^ 2)⁻¹ * ((π ^ 2)⁻¹ * (2 ^ 2)⁻¹) * (2 ^ 2 * π ^ 2 * …)) = ‖fourierCoeffOn h (fun x => ↑(g x)) n‖ ^ 2 -/ field_simp
  have L := hasSum_le (fun n => ?_) ((P a).mul_left 4) ((((P c).add (hasSum_ite_eq 0 (4*A 0))).add (hasSum_ite_eq 1 (3*A 1))).add (hasSum_ite_eq (-1) (3*A (-1))))
  --> L : 4 * (π - -π)⁻¹ • ∫ (x : ℝ) in -π..π, ‖↑(f x)‖ ^ 2 ≤ ((π - -π)⁻¹ • ∫ (x : ℝ) in -π..π, ‖↑(g x)‖ ^ 2) + 4 * A 0 + 3 * A 1 + 3 * A (-1)
  · simp [E] at L
    --> L : 4 * ((π + π)⁻¹ * ∫ (x : ℝ) in -π..π, f x ^ 2) ≤ ((π + π)⁻¹ * ∫ (x : ℝ) in -π..π, g x ^ 2) + 4 * ((∫ (t : ℝ) in -π..π, f t) ^ 2 / (2 * π) ^ 2) + 3 * (((∫ (t : ℝ) in -π..π, cos t * f t) ^ 2 + (∫ (t : ℝ) in -π..π, sin t * f t) ^ 2) / (2 * π) ^ 2) + 3 * (((∫ (t : ℝ) in -π..π, cos t * f t) ^ 2 + (∫ (x : ℝ) in -π..π, sin x * f x) ^ 2) / (2 * π) ^ 2)
    simp [df, sum_range_succ, ew, co, eb]
    --> ⊢ 4 * ((∫ (t : ℝ) in -π..π, f t ^ 2) - (π⁻¹ * 2⁻¹ * (∫ (t : ℝ) in -π..π, f t) ^ 2 + π⁻¹ * (∫ (t : ℝ) in -π..π, cos t * f t) ^ 2 + π⁻¹ * (∫ (t : ℝ) in -π..π, sin t * f t) ^ 2)) + π⁻¹ * (∫ (t : ℝ) in -π..π, cos t * f t) ^ 2 + π⁻¹ * (∫ (t : ℝ) in -π..π, sin t * f t) ^ 2 ≤ ∫ (t : ℝ) in -π..π, g t ^ 2
    generalize ∫ t in -π..π, cos t*f t=x at *; generalize ∫ t in -π..π, sin t*f t=y at *
    --> x y : ℝ;  L : … ≤ … + 3 * ((x ^ 2 + y ^ 2) / (2 * π) ^ 2) + 3 * ((x ^ 2 + y ^ 2) / (2 * π) ^ 2)
    --> ⊢ 4 * ((∫ (t : ℝ) in -π..π, f t ^ 2) - (… + π⁻¹ * x ^ 2 + π⁻¹ * y ^ 2)) + π⁻¹ * x ^ 2 + π⁻¹ * y ^ 2 ≤ ∫ (t : ℝ) in -π..π, g t ^ 2
    field_simp at L ⊢; /-> L : (4 * π * ∫ (x : ℝ) in -π..π, f x ^ 2) * 2 ^ 2 ≤ (π * ∫ (x : ℝ) in -π..π, g x ^ 2) * 2 ^ 2 + 4 * (1 + 1) * (∫ (t : ℝ) in -π..π, f t) ^ 2 + (1 + 1) * 3 * (x ^ 2 + y ^ 2) + (1 + 1) * 3 * (x ^ 2 + y ^ 2)  ⊢ 4 * ((π * ∫ (x : ℝ) in -π..π, f x ^ 2) * 2 - ((∫ (t : ℝ) in -π..π, f t) ^ 2 + 2 * x ^ 2 + 2 * y ^ 2)) + 2 * x ^ 2 + 2 * y ^ 2 ≤ (π * ∫ (x : ℝ) in -π..π, g x ^ 2) * 2 -/ linarith
  --> n : ℤ
  --> ⊢ 4 * ‖fourierCoeffOn h (fun x => ↑(f x)) n‖ ^ 2 ≤ ((‖fourierCoeffOn h (fun x => ↑(g x)) n‖ ^ 2 + if n = 0 then 4 * A 0 else 0) + if n = 1 then 3 * A 1 else 0) + if n = -1 then 3 * A (-1) else 0
  · have H := D n; have N : 0≤A n := sq_nonneg _
    --> H : ↑n ^ 2 * A n ≤ ‖fourierCoeffOn h (fun x => ↑(g x)) n‖ ^ 2
    change 4*A n≤_
    --> ⊢ 4 * A n ≤ ((‖fourierCoeffOn h (fun x => ↑(g x)) n‖ ^ 2 + if n = 0 then 4 * A 0 else 0) + if n = 1 then 3 * A 1 else 0) + if n = -1 then 3 * A (-1) else 0
    rcases (by omega : n=0 ∨ n=1 ∨ n= -1 ∨ (n≤ -2 ∨ 2≤n)) with rfl|rfl|rfl|k
    --> H : ↑0 ^ 2 * A 0 ≤ ‖fourierCoeffOn h (fun x => ↑(g x)) 0‖ ^ 2;  N : 0 ≤ A 0
    --> ⊢ 4 * A 0 ≤ ((‖fourierCoeffOn h (fun x => ↑(g x)) 0‖ ^ 2 + if 0 = 0 then 4 * A 0 else 0) + if 0 = 1 then 3 * A 1 else 0) + if 0 = -1 then 3 * A (-1) else 0
    iterate 3 (norm_num at H ⊢ <;> linarith)
    --> k : n ≤ -2 ∨ 2 ≤ n
    have : (4:ℝ)≤n^2 := by exact_mod_cast (by rcases k with k|k <;> nlinarith : 4≤n^2)
    rw [if_neg (by omega), if_neg (by omega), if_neg (by omega)]; /-> ⊢ 4 * A n ≤ ‖fourierCoeffOn h (fun x => ↑(g x)) n‖ ^ 2 + 0 + 0 + 0 -/ nlinarith
lemma skip0 (a b : ℝ) : (if a=0 then 0 else a*b)=a*b := by split_ifs with h <;> simp [h]
def bf (n k : ℕ) (M : ℕ → ℕ → ℝ) (x y : ℕ → ℝ) := ∑ i ∈ range n, ∑ j ∈ range k, x i*M i j*y j
def SS (f : ℕ → ℕ → ℝ) := ∑ i ∈ range nr, ∑ j ∈ range nz, f i j
lemma SSle {f g} (h : ∀ i<nr, ∀ j<nz, f i j≤g i j) : SS f≤SS g := sum_le_sum fun i a => sum_le_sum fun j b => h i (mem_range.1 a) j (mem_range.1 b)
def BB (p m : ℕ) (U : ℕ → ℕ → ℝ) := SS fun i j => (dg p i j+(m:ℝ)^2*cf i j)*U i j^2+cr p i j*(U (i+1) j-U i j)^2+cz p i j*(U i (j+1)-U i j)^2
macro "sc" : tactic => `(tactic| refine sum_congr rfl fun _ _ => ?_)
lemma bfR (n k d) (A P : ℕ → ℕ → ℝ) (x y) : bf n k (fun i l => ∑ b ∈ range d, A i b*P b l) x y=bf n d A x (fun b => ∑ l ∈ range k, P b l*y l) := by
  simp only [bf, mul_sum, sum_mul]; sc; rw [sum_comm]; sc; sc; ring
lemma bfL (n k d) (A P : ℕ → ℕ → ℝ) (x y) : bf n k (fun i l => ∑ b ∈ range d, P b i*A b l) x y=bf d k A (fun b => ∑ l ∈ range n, P b l*x l) y := by
  simp only [bf, mul_sum, sum_mul]; rw [sum_comm, sum_comm (s:=range d)]; sc; rw [sum_comm]; sc; sc; ring
lemma bfC {n k A B x y} (h : ∀ i<n, ∀ j<k, A i j=B i j) : bf n k A x y=bf n k B x y := by unfold bf; sc; sc; simp_all
lemma tris (a b) : tri a b=tri b a := by
  rcases lt_trichotomy a b with h|h|h; simp [tri,h,h.not_gt]; rw [h]; /-> h : b < a -/ simp [tri,h,h.not_gt]
lemma bfT (p m j u) : bf nr nr (TT p m j) u u=∑ i ∈ range nr, ((dg p i j+(m:ℝ)^2*cf i j)*u i^2+cr p i j*(u (i+1)-u i)^2) := by
  let T i := (if i=0 then 0 else cr p (i-1) j)*u i^2
  have e : ∑ i ∈ range nr, (T i-T (i+1))=0 := by rw [sum_range_sub']; /-> ⊢ T 0 - T nr = 0 -/ simp [T,cr,show ¬ nr-1+1<nr by omega]
  rw [← sub_eq_zero, bf, ← sum_sub_distrib, ← e]; refine sum_congr rfl fun i h => ?_
  --> i : ℕ;  h : i ∈ range nr  ⊢ ∑ j_1 ∈ range nr, u i * TT p m j i j_1 * u j_1 - … = T i - T (i + 1)
  simp only [TT, mul_sub, sub_mul, sum_sub_distrib, mul_ite, ite_mul, mul_zero, zero_mul, sum_ite_eq, h, if_true]
  --> ⊢ (u i * (dg p i j + ↑m ^ 2 * cf i j + cr p i j + if i = 0 then 0 else cr p (i - 1) j) * u i - if i + 1 ∈ range nr then u i * (2 * cr p i j) * u (i + 1) else 0) - … = T i - T (i + 1)
  by_cases k : i+1<nr
  --> k : i + 1 < nr
  · simp only [T,mem_range,k,if_true,Nat.succ_ne_zero,if_false,Nat.add_sub_cancel]; /-> ⊢ … - u i * (2 * cr p i j) * u (i + 1) - … = (if i = 0 then 0 else cr p (i - 1) j) * u i ^ 2 - cr p i j * u (i + 1) ^ 2 -/ ring
  --> k : ¬i + 1 < nr
  · simp only [T,mem_range,k,Nat.succ_ne_zero,if_false,Nat.add_sub_cancel,show cr p i j=0 by simp [cr,k]]; /-> ⊢ u i * (dg p i j + ↑m ^ 2 * cf i j + 0 + if i = 0 then 0 else cr p (i - 1) j) * u i - 0 - (… + 0 * (u (i + 1) - u i) ^ 2) = (if i = 0 then 0 else cr p (i - 1) j) * u i ^ 2 - 0 * u (i + 1) ^ 2 -/ ring
lemma layer (F : Facts) {p m j} (P : p<2) (M : m<3) (J : j<nz) (u y w : ℕ → ℝ) (hw : ∀ a, w a=(∑ i ∈ range nr, PP p m j a i*u i)+ee a*y a) : bf (dd p m) (dd p m) (QQ p m (j+1)) w w-bf (dd p m) (dd p m) (QQ p m j) y y ≤ bf nr nr (TT p m j) u u+bf (dd p m) (dd p m) (CC p j) (fun a => (∑ i ∈ range nr, PP p m j a i*u i)-y a) (fun a => (∑ i ∈ range nr, PP p m j a i*u i)-y a) := by
  have H : 0≤bf nr nr (Muu p m j) u u+bf (dd p m) nr (Myu p m j) y u+bf (dd p m) (dd p m) (Myy p m j) y y := by
    have H := F.2.2.2.2.1 p P m M j J fun i => if i<nr then u i else y (i-nr)
    --> H : 0 ≤ ∑ i ∈ range (nr + dd p m), ∑ j_1 ∈ range (nr + dd p m), (if i < nr then u i else y (i - nr)) * (fun i l => if i < nr then if l < nr then Muu p m j i l else 0 else if l < nr then Myu p m j (i - nr) l else Myy p m j (i - nr) (l - nr)) i j_1 * if j_1 < nr then u j_1 else y (j_1 - nr)
    simp only [sum_range_add] at H
    simpa [bf, sum_range, sum_add_distrib, add_assoc] using H
  have A : bf nr nr (Muu p m j) u u=bf nr nr (TT p m j) u u+bf nr nr (fun i l => ∑ a ∈ range (dd p m), PP p m j a i*∑ b ∈ range (dd p m), (CC p j a b-QQ p m (j+1) a b)*PP p m j b l) u u := by
    simp only [bf,Muu,skip0]; /-> ⊢ ∑ x ∈ range nr, ∑ x_1 ∈ range nr, u x * (TT p m j x x_1 + ∑ x_2 ∈ range (dd p m), PT p m j x x_2 * RT p m j x_1 x_2) * u x_1 = ∑ i ∈ range nr, ∑ j_1 ∈ range nr, u i * TT p m j i j_1 * u j_1 + ∑ x ∈ range nr, ∑ x_1 ∈ range nr, (u x * ∑ a ∈ range (dd p m), PP p m j a x * ∑ b ∈ range (dd p m), (CC p j a b - QQ p m (j + 1) a b) * PP p m j b x_1) * u x_1 -/ simp [PT, RT, sum_range, mul_add, add_mul, sum_add_distrib]
  have B : Myu p m j=fun a i => ∑ b ∈ range (dd p m), (-2*(CC p j a b+ee a*QQ p m (j+1) a b))*PP p m j b i := by ext; /-> ⊢ Myu p m j x✝¹ x✝ = ∑ b ∈ range (dd p m), -2 * (CC p j x✝¹ b + ee x✝¹ * QQ p m (j + 1) x✝¹ b) * PP p m j b x✝ -/ simp [Myu,PT,sum_range]
  rw [A,B,bfL,bfR,bfR] at H
  --> H : 0 ≤ ((bf nr nr (TT p m j) u u + bf (dd p m) (dd p m) (fun a b => CC p j a b - QQ p m (j + 1) a b) (fun b => ∑ l ∈ range nr, PP p m j b l * u l) fun b => ∑ l ∈ range nr, PP p m j b l * u l) + bf (dd p m) (dd p m) (fun a b => -2 * (CC p j a b + ee a * QQ p m (j + 1) a b)) y fun b => ∑ l ∈ range nr, PP p m j b l * u l) + …
  obtain ⟨v,e⟩ : ∃ v : ℕ → ℝ, ∀ a, ∑ i ∈ range nr, PP p m j a i*u i=v a := ⟨_,fun _ => rfl⟩
  simp only [e] at H hw ⊢
  --> H : 0 ≤ ((bf nr nr (TT p m j) u u + bf (dd p m) (dd p m) … (fun b => v b) fun b => v b) + bf (dd p m) (dd p m) … y fun b => v b) + …
  --> hw : ∀ (a : ℕ), w a = v a + ee a * y a
  --> ⊢ … ≤ bf nr nr (TT p m j) u u + bf (dd p m) (dd p m) (CC p j) (fun a => v a - y a) fun a => v a - y a
  generalize bf nr nr (TT p m j) u u=t at *
  --> t : ℝ;  A : bf nr nr (Muu p m j) u u = t + …;  H : 0 ≤ ((t + …) + …) + …
  --> ⊢ bf (dd p m) (dd p m) (QQ p m (j + 1)) w w - bf (dd p m) (dd p m) (QQ p m j) y y ≤ t + bf (dd p m) (dd p m) (CC p j) (fun a => v a - y a) fun a => v a - y a
  have S : ∑ a ∈ range (dd p m), ∑ b ∈ range (dd p m), y a*(CC p j a b+ee a*QQ p m (j+1) a b)*v b=∑ a ∈ range (dd p m), ∑ b ∈ range (dd p m), y b*(CC p j a b+ee b*QQ p m (j+1) a b)*v a := by
    rw [sum_comm]; refine sum_congr rfl fun a _ => sum_congr rfl fun b _ => ?_
    --> a : ℕ;  x✝¹ : a ∈ range (dd p m);  b : ℕ;  x✝ : b ∈ range (dd p m)
    --> ⊢ y b * (CC p j b a + ee b * QQ p m (j + 1) b a) * v a = y b * (CC p j a b + ee b * QQ p m (j + 1) a b) * v a
    have : CC p j b a=CC p j a b := by simp only [CC,tris b a,and_comm]
    have q : QQ p m (j+1) b a=QQ p m (j+1) a b := by
      by_cases h : a=b; rw [h]; /-> h : ¬a = b -/ simp [QQ,tris b a,h,Ne.symm h]
    rw [this,q]
  have K {a b c d e f g h : ℝ} (H : 0≤t+a+b+c) (S : g=h) (k : a+b+c+g-h+d-e-f=0) : d-e≤t+f := by linarith
  refine K H S ?_
  simp only [bf, ← sum_add_distrib, ← sum_sub_distrib, hw, Myy]
  exact sum_eq_zero fun _ _ => sum_eq_zero fun _ _ => by ring
def yy (p m : ℕ) (U : ℕ → ℕ → ℝ) : ℕ → ℕ → ℝ
  | 0,_ => 0
  | j+1,a => (∑ i ∈ range nr, PP p m j a i*U i j)+ee a*yy p m U j a
lemma disc (F : Facts) {p m} (P : p<2) (M : m<3) (U) : 0≤BB p m U+∑ k ∈ range (nk p m), (SS fun i j => GG p m k i j*U i j)^2 := by
  have H := sum_le_sum fun j (J : j ∈ range nz) => layer F P M (mem_range.1 J) (U · j) (yy p m U j) (yy p m U (j+1)) fun _ => rfl
  --> H : ∑ i ∈ range nz, (bf (dd p m) (dd p m) (QQ p m (i + 1)) (yy p m U (i + 1)) (yy p m U (i + 1)) - bf (dd p m) (dd p m) (QQ p m i) (yy p m U i) (yy p m U i)) ≤ ∑ i ∈ range nz, ((bf nr nr (TT p m i) (fun x => U x i) fun x => U x i) + bf (dd p m) (dd p m) (CC p i) (fun a => ∑ i_1 ∈ range nr, PP p m i a i_1 * U i_1 i - yy p m U i a) fun a => ∑ i_1 ∈ range nr, PP p m i a i_1 * U i_1 i - yy p m U i a)
  rw [sum_range_sub (fun j => bf (dd p m) (dd p m) (QQ p m j) (yy p m U j) (yy p m U j)), sum_add_distrib] at H
  --> H : bf (dd p m) (dd p m) (QQ p m nz) (yy p m U nz) (yy p m U nz) - bf (dd p m) (dd p m) (QQ p m 0) (yy p m U 0) (yy p m U 0) ≤ (∑ x ∈ range nz, bf nr nr (TT p m x) (fun x_1 => U x_1 x) fun x_1 => U x_1 x) + ∑ x ∈ range nz, bf (dd p m) (dd p m) (CC p x) (fun a => ∑ i ∈ range nr, PP p m x a i * U i x - yy p m U x a) fun a => ∑ i ∈ range nr, PP p m x a i * U i x - yy p m U x a
  have Y k n : yy p m U n (dp+k)=∑ i ∈ range nr, ∑ j ∈ range n, GG p m k i j*U i j := by
    induction n with
    --> ⊢ yy p m U 0 (dp + k) = ∑ i ∈ range nr, ∑ j ∈ range 0, GG p m k i j * U i j
    | zero => simp [yy]
    --> h : yy p m U n (dp + k) = ∑ i ∈ range nr, ∑ j ∈ range n, GG p m k i j * U i j
    --> ⊢ yy p m U (n + 1) (dp + k) = ∑ i ∈ range nr, ∑ j ∈ range (n + 1), GG p m k i j * U i j
    | succ n h => rw [yy,h]; simp [PP,ee,sum_range_succ,sum_add_distrib]; /-> ⊢ ∑ x ∈ range nr, GG p m k x n * U x n + ∑ i ∈ range nr, ∑ j ∈ range n, GG p m k i j * U i j = ∑ i ∈ range nr, ∑ j ∈ range n, GG p m k i j * U i j + ∑ x ∈ range nr, GG p m k x n * U x n -/ ring
  have A : bf (dd p m) (dd p m) (QQ p m nz) (yy p m U nz) (yy p m U nz)= -∑ k ∈ range (nk p m), (SS fun i j => GG p m k i j*U i j)^2 := by
    simp +contextual only [bf,QQ,lt_irrefl,if_false,ite_and,mul_ite,ite_mul,mul_zero,zero_mul,sum_ite_eq,if_true]
    --> ⊢ (∑ x ∈ range (dd p m), if dp ≤ x then yy p m U nz x * -1 * yy p m U nz x else 0) = …
    rw [dd,sum_range_add,sum_eq_zero fun a h => if_neg (by simpa using h)]; /-> ⊢ (0 + ∑ x ∈ range (nk p m), if dp ≤ dp + x then yy p m U nz (dp + x) * -1 * yy p m U nz (dp + x) else 0) = … -/ simp [Y,SS,sq]
  have B : bf (dd p m) (dd p m) (QQ p m 0) (yy p m U 0) (yy p m U 0)=0 := by simp [bf,yy]
  rw [A,B] at H
  --> H : -∑ k ∈ range (nk p m), (SS fun i j => GG p m k i j * U i j) ^ 2 - 0 ≤ …
  replace H := H.trans (add_le_add le_rfl (?_ : _ ≤ ∑ j ∈ range nz, ∑ i ∈ range nr, cz p i j*(U i (j+1)-U i j)^2))
  --> H : … ≤ … + ∑ j ∈ range nz, ∑ i ∈ range nr, cz p i j * (U i (j + 1) - U i j) ^ 2
  · rw [BB,SS,sum_comm]; simp only [bfT,sum_add_distrib] at H ⊢; linarith
  --> ⊢ (∑ x ∈ range nz, bf (dd p m) (dd p m) (CC p x) (fun a => ∑ i ∈ range nr, PP p m x a i * U i x - yy p m U x a) fun a => ∑ i ∈ range nr, PP p m x a i * U i x - yy p m U x a) ≤ ∑ j ∈ range nz, ∑ i ∈ range nr, cz p i j * (U i (j + 1) - U i j) ^ 2
  obtain ⟨n,e⟩ := Nat.exists_eq_add_one.2 F.2.1.2.1
  --> n : ℕ;  e : nz = n + 1
  rw [e,sum_range_succ',sum_range_succ]
  refine add_le_add (sum_le_sum fun j J => ?_) (by simp [bf,CC,cz,e])
  --> j : ℕ;  J : j ∈ range n
  --> ⊢ (bf (dd p m) (dd p m) (CC p (j + 1)) (fun a => ∑ i ∈ range nr, PP p m (j + 1) a i * U i (j + 1) - yy p m U (j + 1) a) fun a => ∑ i ∈ range nr, PP p m (j + 1) a i * U i (j + 1) - yy p m U (j + 1) a) ≤ …
  obtain ⟨d,D⟩ : ∃ d : ℕ → ℝ, ∀ i, U i (j+1)-U i j=d i := ⟨_,fun _ => rfl⟩
  have K := F.2.2.2.1 p P j (by simpa [e] using J) d
  simp only [skip0] at K
  simp +contextual only [mul_sub,sub_mul,sum_sub_distrib,sub_nonneg,mul_ite,ite_mul,mul_zero,zero_mul,sum_ite_eq,if_true] at K
  --> K : ∑ x ∈ range nr, ∑ x_1 ∈ range nr, (d x * …) * d x_1 ≤ ∑ x ∈ range nr, d x * cz p x j * d x
  refine le_trans (le_of_eq ?_) (K.trans_eq (by sc; rw [D]; /-> x✝ : x✝¹ ∈ range nr  ⊢ d x✝¹ * cz p x✝¹ j * d x✝¹ = cz p x✝¹ j * d x✝¹ ^ 2 -/ ring))
  --> ⊢ … = ∑ x ∈ range nr, ∑ x_1 ∈ range nr, (d x * ∑ x_2 ∈ range dp, spl x_2 x * CP p j x_1 x_2) * d x_1
  change _=bf nr nr (fun i l => ∑ a ∈ range dp, spl a i*∑ b ∈ range dp, cd p (tri a b) j*spl b l) d d
  --> ⊢ … = bf nr nr (fun i l => ∑ a ∈ range dp, spl a i * ∑ b ∈ range dp, cd p (tri a b) j * spl b l) d d
  rw [bfL,bfR]; simp only [bf,dd,sum_range_add]
  simp [sum_range,CC,yy,PP,ee,← D,mul_sub]
def cok (m : ℕ) : C(ℝ,ℝ) →ₗ[ℝ] ℝ where
  toFun f := co m f
  map_add' f g := by simp only [co,ContinuousMap.add_apply,mul_add]; /-> ⊢ ∫ (t : ℝ) in -π..π, eb m t * f t + eb m t * g t = (∫ (t : ℝ) in -π..π, eb m t * f t) + ∫ (t : ℝ) in -π..π, eb m t * g t -/ ilin
  map_smul' c f := by simp [co,mul_left_comm _ c]
lemma cosub (m) {f g} (a : Continuous f) (b : Continuous g) : co m (fun t => f t-g t)=co m f-co m g := (cok m).map_sub ⟨f,a⟩ ⟨g,b⟩
lemma SSi {f : ℕ → ℕ → ℝ → ℝ} (c : ∀ i j, Continuous (f i j)) : ∫ t in -π..π, SS (fun i j => f i j t)=SS fun i j => ∫ t in -π..π, f i j t := by
  unfold SS; rw [intervalIntegral.integral_finset_sum fun _ _ => by ii]; sc; /-> x✝¹ : ℕ;  x✝ : x✝¹ ∈ range nr  ⊢ ∫ (x : ℝ) in -π..π, ∑ j ∈ range nz, (fun i j => f i j x) x✝¹ j = ∑ j ∈ range nz, (fun i j => ∫ (t : ℝ) in -π..π, f i j t) x✝¹ j -/ rw [intervalIntegral.integral_finset_sum fun _ _ => by ii]
lemma modes (F : Facts) {p} (P : p<2) (N : nk p 2=0) (C : ∀ i<nr, ∀ j<nz, 0≤cf i j) {U V : ℕ → ℕ → ℝ → ℝ} (d : ∀ i j t, HasDerivAt (U i j) (V i j t) t) (c : ∀ i j, Continuous (V i j)) (e : ∀ i j, U i j π=U i j (-π)) : 0≤(∫ t in -π..π, BB p 0 (fun i j => U i j t)+SS fun i j => cf i j*V i j t^2)+∑ m ∈ range 3, ew m*∑ k ∈ range (nk p ((m+1)/2)), (SS fun i j => GG p ((m+1)/2) k i j*co m (U i j))^2 := by
  have a i j : Continuous (U i j) := continuous_iff_continuousAt.2 fun x => (d i j x).continuousAt
  have R : 0≤∫ t in -π..π, BB p 2 fun i j => rs (U i j) t := intervalIntegral.integral_nonneg (by linarith [pi_pos]) fun t _ => by simpa [N] using disc F P (m:=2) (by omega) _
  have S := sum_nonneg fun m (h : m ∈ range 3) => mul_nonneg (ewp m).le (disc F P (m:=(m+1)/2) (by simp at h; omega) fun i j => co m (U i j))
  --> S : 0 ≤ ∑ i ∈ range 3, ew i * ((BB p ((i + 1) / 2) fun i_1 j => co i (U i_1 j)) + ∑ k ∈ range (nk p ((i + 1) / 2)), (SS fun i_1 j => GG p ((i + 1) / 2) k i_1 j * co i (U i_1 j)) ^ 2)
  simp only [mul_add,sum_add_distrib] at S
  --> S : 0 ≤ (∑ x ∈ range 3, ew x * BB p ((x + 1) / 2) fun i j => co x (U i j)) + ∑ x ∈ range 3, ew x * ∑ k ∈ range (nk p ((x + 1) / 2)), (SS fun i j => GG p ((x + 1) / 2) k i j * co x (U i j)) ^ 2
  suffices (∫ t in -π..π, BB p 2 fun i j => rs (U i j) t)+∑ m ∈ range 3, ew m*BB p ((m+1)/2) (fun i j => co m (U i j)) ≤ ∫ t in -π..π, BB p 0 (fun i j => U i j t)+SS fun i j => cf i j*V i j t^2 by linarith
  have ad f g : SS f+SS g=SS fun i j => f i j+g i j := by simp [SS,sum_add_distrib]
  have ml (c : ℝ) f : c*SS f=SS fun i j => c*f i j := by simp [SS,mul_sum]
  simp only [BB,ad]
  rw [SSi (by intros; unfold rs; fun_prop), SSi (by intros; /-> ⊢ Continuous fun t => (dg p i✝ j✝ + ↑0 ^ 2 * cf i✝ j✝) * U i✝ j✝ t ^ 2 + cr p i✝ j✝ * (U (i✝ + 1) j✝ t - U i✝ j✝ t) ^ 2 + cz p i✝ j✝ * (U i✝ (j✝ + 1) t - U i✝ j✝ t) ^ 2 + cf i✝ j✝ * V i✝ j✝ t ^ 2 -/ fun_prop)]
  simp only [sum_range_succ,sum_range_zero,zero_add,ml,ad]
  refine SSle fun i I j J => ?_
  --> i : ℕ;  I : i < nr;  j : ℕ;  J : j < nz  ⊢ (long)
  have W := mul_le_mul_of_nonneg_left (wirt (d i j) (c i j) (e i j)) (C i I j J)
  --> W : cf i j * (4 * df (U i j) + ew 1 * co 1 (U i j) ^ 2 + ew 2 * co 2 (U i j) ^ 2) ≤ cf i j * ∫ (t : ℝ) in -π..π, V i j t ^ 2
  --> ⊢ (long)
  simp (disch := exact Continuous.intervalIntegrable (by (try unfold rs); fun_prop) _ _) only [intervalIntegral.integral_add, intervalIntegral.integral_const_mul]
  have r k l t : rs (U k l) t-rs (U i j) t=rs (fun t => U k l t-U i j t) t := by simp only [rs,cosub _ (a _ _) (a _ _),sum_range_succ,sum_range_zero]; /-> ⊢ U k l t - (0 + ew 0 * co 0 (U k l) * eb 0 t + ew 1 * co 1 (U k l) * eb 1 t + ew 2 * co 2 (U k l) * eb 2 t) - (U i j t - (0 + ew 0 * co 0 (U i j) * eb 0 t + ew 1 * co 1 (U i j) * eb 1 t + ew 2 * co 2 (U i j) * eb 2 t)) = U k l t - U i j t - (0 + ew 0 * (co 0 (U k l) - co 0 (U i j)) * eb 0 t + ew 1 * (co 1 (U k l) - co 1 (U i j)) * eb 1 t + ew 2 * (co 2 (U k l) - co 2 (U i j)) * eb 2 t) -/ ring
  simp only [r]; repeat rw [← dfe (by fun_prop)]
  simp only [df,cosub _ (a _ _) (a _ _),sum_range_succ,sum_range_zero] at W ⊢
  --> W : cf i j * (4 * ((∫ (t : ℝ) in -π..π, U i j t ^ 2) - (0 + ew 0 * co 0 (U i j) ^ 2 + ew 1 * co 1 (U i j) ^ 2 + ew 2 * co 2 (U i j) ^ 2)) + ew 1 * co 1 (U i j) ^ 2 + ew 2 * co 2 (U i j) ^ 2) ≤ …
  --> ⊢ (long)
  norm_num; linarith
section
variable {X : Type} [NormedAddCommGroup X] [NormedSpace ℝ X]
def Test (X : Type) [NormedAddCommGroup X] [NormedSpace ℝ X] : Submodule ℝ (X → ℝ) where
  carrier := {u | ContDiff ℝ (⊤:ℕ∞) u ∧ HasCompactSupport u}
  add_mem' a b := ⟨a.1.add b.1,a.2.add b.2⟩
  zero_mem' := ⟨contDiff_const,.zero⟩
  smul_mem' c _ a := ⟨a.1.const_smul c,a.2.smul_left (f:=fun _ => c)⟩
lemma tD {u} (h : u ∈ Test X) (v) : (fun x => fderiv ℝ u x v) ∈ Test X := ⟨(h.1.fderiv_right (by simp)).clm_apply contDiff_const,h.2.fderiv_apply ℝ v⟩
lemma tL [MeasureSpace X] [BorelSpace X] [IsFiniteMeasureOnCompacts (volume : Measure X)] {u} (h : u ∈ Test X) : MemLp u 2 := h.1.continuous.memLp_of_hasCompactSupport h.2
end
lemma l2n (f : Lp ℝ 2 (volume : Measure Space)) : ‖f‖^2=∫ x, f x^2 := by rw [← real_inner_self_eq_norm_sq,L2.inner_def]; /-> ⊢ ∫ (a : Space), inner ℝ (↑↑f a) (↑↑f a) = ∫ (x : Space), ↑↑f x ^ 2 -/ simp
lemma riesz (l : Test Space →ₗ[ℝ] ℝ) {N} (n : 0≤N) (h : ∀ u, l u^2≤N*∫ x, u.1 x^2) : ∃ G : Space → ℝ, MemLp G 2 ∧ ∫ x, G x^2≤N ∧ ∀ u, l u=∫ x, G x*u.1 x := by
  let T : Test Space →ₗ[ℝ] Lp ℝ 2 (volume : Measure Space) := ⟨⟨fun u => (tL u.2).toLp _,fun _ _ => rfl⟩,fun _ _ => rfl⟩
  have t u : T u=ᵐ[volume] u.1 := (tL u.2).coeFn_toLp
  have b u : ‖l u‖≤√N*‖T u‖ := abs_le_of_sq_le_sq (by
    --> u : ↥(Test Space)  ⊢ l u ^ 2 ≤ (√N * ‖T u‖) ^ 2
    rw [mul_pow,sq_sqrt n,l2n]; refine (h u).trans_eq ?_; congr 1; exact integral_congr_ae ((t u).mono fun x e => by simp only [e])) (by positivity)
  obtain ⟨g,e,k⟩ := exists_extension_norm_eq _ (l.compLeftInverse T)
  --> g : StrongDual ℝ ↥(Lp ℝ 2 volume);  e : ∀ (x : ↥T.range), g ↑x = (l.compLeftInverse T) x
  --> k : ‖g‖ = ‖l.compLeftInverse T‖
  have E u := LinearMap.compLeftInverse_apply_of_bdd l T ⟨_,b⟩ u _ rfl
  --> E : ∀ (u : ↥(Test Space)), (l.compLeftInverse T) ⟨T u, ⋯⟩ = l u
  have : ‖g‖≤√N := by
    rw [k]; refine ContinuousLinearMap.opNorm_le_bound _ (by positivity) ?_
    --> ⊢ ∀ (x : ↥T.range), ‖(l.compLeftInverse T) x‖ ≤ √N * ‖x‖
    rintro ⟨_,u,rfl⟩; rw [E]; /-> u : ↥(Test Space)  ⊢ ‖l u‖ ≤ √N * ‖⟨T u, ⋯⟩‖ -/ exact b u
  refine ⟨(InnerProductSpace.toDual ℝ (Lp ℝ 2 (volume : Measure Space))).symm g,Lp.memLp _,?_,fun u => ?_⟩
  --> ⊢ ∫ (x : Space), ↑↑((InnerProductSpace.toDual ℝ ↥(Lp ℝ 2 volume)).symm g) x ^ 2 ≤ N
  · rw [← l2n,LinearIsometryEquiv.norm_map,← sq_sqrt n]; /-> ⊢ ‖g‖ ^ 2 ≤ √N ^ 2 -/ gcongr
  --> u : ↥(Test Space)
  --> ⊢ l u = ∫ (x : Space), ↑↑((InnerProductSpace.toDual ℝ ↥(Lp ℝ 2 volume)).symm g) x * ↑u x
  · rw [← E,← e,← InnerProductSpace.toDual_symm_apply,L2.inner_def]
    --> ⊢ ∫ (a : Space), inner ℝ (… a) (↑↑↑⟨T u, ⋯⟩ a) = ∫ (x : Space), ↑↑((InnerProductSpace.toDual ℝ ↥(Lp ℝ 2 volume)).symm g) x * ↑u x
    exact integral_congr_ae ((t u).mono fun x e => by simp [e,mul_comm])
abbrev Rs := Fin 16 → Space
def ins (i : Fin 17) (y : Rs) (x : Space) : Cf := i.insertNth x y
lemma insU (i y x z) : Function.update (ins i y x) i z=ins i y z := by simp [ins]
@[simp] lemma insS (i y x) : ins i y x i=x := by simp [ins]
lemma HI.sl {f : Cf → ℝ} {v} (h : HI f v) (i) : HI (fun y => ∫ x, f (ins i y x)) v := by
  have H := h.comp (volume_preserving_piFinSuccAbove (fun _ => Space) i).symm
  --> H : HI (fun y => f ((MeasurableEquiv.piFinSuccAbove (fun x => Space) i).symm y)) v
  exact ⟨H.1.integral_prod_right,(integral_prod_symm _ H.1).symm.trans H.2⟩
lemma insD (i y x) : HasFDerivAt (ins i y) (ContinuousLinearMap.pi (Pi.single i (ContinuousLinearMap.id ℝ Space))) x := by
  rw [← funext (insU i y 0)]; /-> ⊢ HasFDerivAt (Function.update (ins i y 0) i) … x -/ exact hasFDerivAt_update _ _
lemma tS {ψ} (h : ψ ∈ Test Cf) (i y) : (fun x => ψ (ins i y x)) ∈ Test Space := by
  rw [← funext (insU i y 0)]
  --> ⊢ (fun x => ψ (Function.update (ins i y 0) i x)) ∈ Test Space
  exact ⟨h.1.comp (contDiff_update _ _ _),h.2.comp_isClosedEmbedding (isClosedEmbedding_update _ _)⟩
lemma pdS {ψ} (h : ψ ∈ Test Cf) (i y k x) : pd (fun x => ψ (ins i y x)) k x=PD ψ i k (ins i y x) := by
  rw [pd,HasFDerivAt.fderiv (f:=fun x => ψ (ins i y x)) ((h.1.differentiable (by simp) _).hasFDerivAt.comp x (insD i y x)),PD,ContinuousLinearMap.comp_apply]
  --> ⊢ (fderiv ℝ ψ (ins i y x)) ((ContinuousLinearMap.pi (Pi.single i (ContinuousLinearMap.id ℝ Space))) (EuclideanSpace.single k 1)) = (fderiv ℝ ψ (ins i y x)) (Pi.single i (EuclideanSpace.single k 1))
  congr 1; funext j; /-> j : Fin 17  ⊢ … (EuclideanSpace.single k 1) j = Pi.single i (EuclideanSpace.single k 1) j -/ by_cases e : j=i <;> simp [e]
lemma fermi {ψ : Cf → ℝ} (T : ψ ∈ Test Cf) (L : MemLp ψ 2) (n : ∫ x, ψ x^2=1) (A : Pauli 9 ψ) {G : Space → ℝ} (g : MemLp G 2) : (∀ i, Integrable fun y => (∫ x, G x*ψ (ins i y x))^2) ∧ ∑ i, ∫ y, (∫ x, G x*ψ (ins i y x))^2 ≤ 2*∫ x, G x^2 := by
  let c i y := ∫ x, G x*ψ (ins i y x)
  set N := ∫ x, G x^2
  --> ⊢ (∀ (i : Fin 17), Integrable (fun y => (∫ (x : Space), G x * ψ (ins i y x)) ^ 2) volume) ∧ ∑ i, ∫ (y : Rs), (∫ (x : Space), G x * ψ (ins i y x)) ^ 2 ≤ 2 * N
  have N0 : 0≤N := integral_nonneg fun _ => sq_nonneg _
  have mp (i : Fin 17) := volume_preserving_piFinSuccAbove (fun _ => Space) i
  --> mp : ∀ (i : Fin 17), MeasurePreserving (⇑(MeasurableEquiv.piFinSuccAbove (fun x => Space) i)) volume volume
  have cl i : MemLp (c i) 2 := by
    have l : MemLp (fun p : Space × Rs => ψ (ins i p.2 p.1)) 2 (volume.prod volume) := L.comp_measurePreserving (mp i).symm
    have m : AEStronglyMeasurable (c i) := (g.1.comp_fst.mul l.1).prod_swap.integral_prod_right'
    refine (memLp_two_iff_integrable_sq m).2 ((l.integrable_sq.integral_prod_right.const_mul N).mono' (m.pow 2) ?_)
    --> ⊢ ∀ᵐ (a : Rs), ‖c i a ^ 2‖ ≤ N * ∫ (x : Space), ψ (ins i (x, a).2 (x, a).1) ^ 2
    filter_upwards [l.integrable_sq.prod_left_ae,l.1.prodMk_right] with y a b
    --> y : Rs;  a : Integrable (fun x => ψ (ins i y x) ^ 2) volume
    --> b : AEStronglyMeasurable (fun x => ψ (ins i y x)) volume
    --> ⊢ ‖c i y ^ 2‖ ≤ N * ∫ (x : Space), ψ (ins i y x) ^ 2
    have k : HI (fun x => G x*ψ (ins i y x)) (c i y) := .of (g.integrable_mul ((memLp_two_iff_integrable_sq b).2 a))
    have := discrim_le_zero (a:=N) (b:=2*c i y) (c:=∫ x, ψ (ins i y x)^2) fun t => (((((HI.of g.integrable_sq).mul (t^2)).add (k.mul (2*t))).add (.of a)).nn fun x => by nlinarith [sq_nonneg (t*G x+ψ (ins i y x))]).trans_eq (by ring)
    --> this : discrim N (2 * c i y) (∫ (x : Space), ψ (ins i y x) ^ 2) ≤ 0
    rw [norm_of_nonneg (sq_nonneg _)]; unfold discrim at this; /-> this : (2 * c i y) ^ 2 - 4 * N * ∫ (x : Space), ψ (ins i y x) ^ 2 ≤ 0  ⊢ c i y ^ 2 ≤ N * ∫ (x : Space), ψ (ins i y x) ^ 2 -/ linarith
  let P i (x : Cf) := G (x i)*c i (i.removeNth x)
  have PP i : HI (fun x => P i x^2) (N*∫ y, c i y^2) := (((HI.of g.integrable_sq).prod (.of (cl i).integrable_sq)).comp (mp i)).cg (fun x => (mul_pow ..).symm) rfl
  have pl i : MemLp (P i) 2 := (memLp_two_iff_integrable_sq ((g.1.comp_fst.mul (cl i).1.comp_snd).comp_measurePreserving (mp i))).2 (PP i).1
  have pe i y x : P i (ins i y x)=c i y*G x := by simp [P,ins,mul_comm]
  have Pψ i : HI (fun x => P i x*ψ x) (∫ y, c i y^2) := by
    have H : HI (fun x => P i x*ψ x) _ := .of ((pl i).integrable_mul L)
    --> H : HI (fun x => P i x * ψ x) (∫ (x : Cf), P i x * ψ x)
    refine ⟨H.1,(H.sl i).2.symm.trans ?_⟩
    --> ⊢ ∫ (x : Rs), (fun y => ∫ (x : Space), P i (ins i y x) * ψ (ins i y x)) x = ∫ (y : Rs), c i y ^ 2
    simp only [pe,mul_assoc,integral_const_mul,sq]; /-> ⊢ ∫ (x : Rs), c i x * ∫ (a : Space), G a * ψ (ins i x a) = ∫ (y : Rs), c i y * c i y -/ rfl
  have O (i j : Fin 17) (s : i.1<9 ↔ j.1<9) : HI (fun x => P i x*P j x) (if i=j then N*∫ y, c i y^2 else 0) := by
    split_ifs with e
    --> e : i = j  ⊢ HI (fun x => P i x * P j x) (N * ∫ (y : Rs), c i y ^ 2)
    · subst e; /-> s : ↑i < 9 ↔ ↑i < 9  ⊢ HI (fun x => P i x * P i x) (N * ∫ (y : Rs), c i y ^ 2) -/ exact (PP i).cg (fun _ => sq _) rfl
    --> e : ¬i = j  ⊢ HI (fun x => P i x * P j x) 0
    have H : HI (fun x => P i x*P j x) _ := .of ((pl i).integrable_mul (pl j))
    --> H : HI (fun x => P i x * P j x) (∫ (x : Cf), P i x * P j x)
    refine ⟨H.1,(H.sl i).2.symm.trans (integral_eq_zero_of_ae (.of_forall fun y => ?_))⟩
    --> y : Rs  ⊢ (fun y => ∫ (x : Space), P i (ins i y x) * P j (ins i y x)) y = 0 y
    let w (p : Space × Space) := Function.update (Function.update (ins i y 0) i p.1) j p.2
    have wl : MemLp (fun p => ψ (w p)) 2 (volume.prod volume) := (T.1.continuous.comp (by fun_prop)).memLp_of_hasCompactSupport (T.2.comp_isClosedEmbedding (Function.LeftInverse.isClosedEmbedding (f:=fun x : Cf => (x i,x j)) (g:=w) (fun p => by simp [w,e]) (by fun_prop) (by fun_prop)))
    have gl : MemLp (fun p : Space × Space => G p.1*G p.2) 2 (volume.prod volume) := (memLp_two_iff_integrable_sq (g.1.comp_fst.mul g.1.comp_snd)).2 (by simpa [mul_pow] using g.integrable_sq.mul_prod g.integrable_sq)
    have sw a b : ψ (w (a,b))= -ψ (w (b,a)) := by
      rw [← A i j e s]; congr 1; funext k; simp only [w,Function.comp,Function.update_apply,Equiv.swap_apply_def]; clear * - e; /-> k : Fin 17  ⊢ (if k = j then b else if k = i then a else ins i y 0 k) = if (if k = i then j else if k = j then i else k) = j then a else if (if k = i then j else if k = j then i else k) = i then b else ins i y 0 (if k = i then j else if k = j then i else k) -/ grind
    have Z : ∫ a, ∫ b, G a*G b*ψ (w (a,b))=0 := by
      apply self_eq_neg.1
      --> ⊢ ∫ (a : Space) (b : Space), G a * G b * ψ (w (a, b)) = -∫ (a : Space) (b : Space), G a * G b * ψ (w (a, b))
      refine (integral_integral_swap (f:=fun a b => G a*G b*ψ (w (a,b))) (gl.integrable_mul wl)).trans ?_
      --> ⊢ ∫ (y : Space) (x : Space), G x * G y * ψ (w (x, y)) = -∫ (a : Space) (b : Space), G a * G b * ψ (w (a, b))
      simp only [← integral_neg]; congr 1; ext a; congr 1; ext b; rw [sw b a]; /-> a b : Space  ⊢ G b * G a * -ψ (w (a, b)) = -(G a * G b * ψ (w (a, b))) -/ ring
    have pj x : P i (ins i y x)*P j (ins i y x)=c i y*G (ins i y 0 j)*∫ b, G x*G b*ψ (w (x,b)) := by
      have : ins i y x j=ins i y 0 j := by rw [← insU i y 0 x,Function.update_of_ne (Ne.symm e)]
      rw [pe]; simp only [P,this,w,insU,mul_assoc,integral_const_mul]; simp only [c,ins,Fin.insertNth_removeNth]; /-> ⊢ (∫ (x : Space), G x * ψ (i.insertNth x y)) * (G x * (G (i.insertNth 0 y j) * ∫ (x_1 : Space), G x_1 * ψ (Function.update (i.insertNth x y) j x_1))) = (∫ (x : Space), G x * ψ (i.insertNth x y)) * (G (i.insertNth 0 y j) * (G x * ∫ (a : Space), G a * ψ (Function.update (i.insertNth x y) j a))) -/ ring
    simp [pj,integral_const_mul,Z]
  have B (S : Finset (Fin 17)) (s : ∀ i ∈ S, ∀ j ∈ S, (i.1<9 ↔ j.1<9)) : ∑ i ∈ S, ∫ y, c i y^2≤N := by
    have Q := HI.sum S fun i a => HI.sum S fun j b => O i j (s i a j b)
    --> Q : HI (fun x => ∑ i ∈ S, ∑ i_1 ∈ S, P i x * P i_1 x) (∑ i ∈ S, ∑ i_1 ∈ S, if i = i_1 then N * ∫ (y : Rs), c i y ^ 2 else 0)
    simp +contextual only [sum_ite_eq,if_true,← mul_sum,← sum_mul] at Q
    --> Q : HI (fun x => (∑ i ∈ S, P i x) * ∑ i ∈ S, P i x) (N * ∑ i ∈ S, ∫ (y : Rs), c i y ^ 2)
    have R := HI.sum S fun i _ => Pψ i
    --> R : HI (fun x => ∑ i ∈ S, P i x * ψ x) (∑ i ∈ S, ∫ (y : Rs), c i y ^ 2)
    simp only [← sum_mul] at R
    --> R : HI (fun x => (∑ i ∈ S, P i x) * ψ x) (∑ i ∈ S, ∫ (y : Rs), c i y ^ 2)
    set t := ∑ i ∈ S, ∫ y, c i y^2
    --> ⊢ t ≤ N
    replace Q := Q.cg (w:=N*t) (fun _ => rfl) (by simp [t,mul_sum])
    replace Q := Q.cg (g:=fun x => (∑ i ∈ S, P i x)^2) (fun _ => by rw [sq]) rfl
    --> Q : HI (fun x => (∑ i ∈ S, P i x) ^ 2) (N * t)
    have := ((Q.sub (R.mul (2*t))).add (HI.mul ⟨L.integrable_sq,n⟩ (t^2))).nn fun x => by nlinarith [sq_nonneg (∑ i ∈ S, P i x-t*ψ x)]
    --> this : 0 ≤ N * t - 2 * t * t + t ^ 2 * 1
    by_contra! h; have m := mul_pos (N0.trans_lt h) (sub_pos.2 h); ring_nf at this m; /-> h : N < t;  this : 0 ≤ N * t - t ^ 2;  m : 0 < -(N * t) + t ^ 2  ⊢ False -/ linarith
  refine ⟨fun i => (cl i).integrable_sq,?_⟩
  --> ⊢ ∑ i, ∫ (y : Rs), (∫ (x : Space), G x * ψ (ins i y x)) ^ 2 ≤ 2 * N
  rw [← sum_filter_add_sum_filter_not univ (fun i : Fin 17 => i.1<9),two_mul]
  --> ⊢ (∑ x with ↑x < 9, ∫ (y : Rs), (∫ (x_1 : Space), G x_1 * ψ (ins x y x_1)) ^ 2) + ∑ x with ¬↑x < 9, ∫ (y : Rs), (∫ (x_1 : Space), G x_1 * ψ (ins x y x_1)) ^ 2 ≤ N + N
  apply add_le_add <;> apply B <;> simp only [mem_filter] <;> omega
def eden (V ψ : Cf → ℝ) (x) := ∑ i, ∑ k, 1/2*PD ψ i k x^2+V x*ψ x^2
open Filter Topology in
lemma cutoff {V ψ : Cf → ℝ} {N E} (s : ContDiff ℝ (⊤:ℕ∞) ψ) (A : Pauli 9 ψ) (n : HI (fun x => ψ x^2) N) (d : ∀ i k, Integrable fun x => PD ψ i k x^2) (e : HI (eden V ψ) E) : ∃ f : ℝ → Cf → ℝ, (∀ t≠0, f t ∈ Test Cf ∧ Pauli 9 (f t)) ∧ Tendsto (fun t => ∫ x, f t x^2) (𝓝 0) (𝓝 N) ∧ Tendsto (fun t => ∫ x, eden V (f t) x) (𝓝 0) (𝓝 E) := by
  obtain ⟨χ,T,z,S⟩ : ∃ χ ∈ Test Cf, χ 0=1 ∧ ∀ (σ : Pm) x, χ (x∘σ)=χ x := by
    let b : ContDiffBump (0:Space) := ⟨1,2,one_pos,one_lt_two⟩
    refine ⟨fun x => ∏ i, b (x i),⟨contDiff_prod fun i _ => b.contDiff.comp (contDiff_apply _ _ i),.intro (isCompact_univ_pi fun _ => b.hasCompactSupport) fun x h => ?_⟩,?_,fun σ x => Equiv.prod_comp σ fun i => b (x i)⟩
    --> x : Cf;  h : x ∉ Set.univ.pi fun x => tsupport ↑b  ⊢ ∏ i, ↑b (x i) = 0
    · simp only [Set.mem_univ_pi,not_forall] at h; obtain ⟨i,h⟩ := h; /-> i : Fin 17;  h : x i ∉ tsupport ↑b -/ exact prod_eq_zero (mem_univ i) (image_eq_zero_of_notMem_tsupport h)
    --> ⊢ (fun x => ∏ i, ↑b (x i)) 0 = 1
    · exact prod_eq_one fun _ _ => b.one_of_mem_closedBall (by simp [b])
  have K {a b w : Cf → ℝ} (p : a ∈ Test Cf) (q : b ∈ Test Cf) (I : Integrable w) : ∃ g : ℝ → ℝ, Continuous g ∧ ∀ t : ℝ, HI (fun x => a (t•x)*b (t•x)*w x) (g t) := by
    have ca := p.1.continuous; have cb := q.1.continuous
    --> ca : Continuous a;  cb : Continuous b
    obtain ⟨C,c⟩ := (ca.mul cb).bounded_above_of_compact_support p.2.mul_right
    --> C : ℝ;  c : ∀ (x : Cf), ‖(a * b) x‖ ≤ C
    have J (t : ℝ) : Integrable fun x => a (t•x)*b (t•x)*w x := I.bdd_mul (Continuous.aestronglyMeasurable (by fun_prop)) (.of_forall fun x => c (t•x))
    exact ⟨_,continuous_of_dominated (fun t => (J t).1) (fun t => .of_forall fun x => by rw [norm_mul]; exact mul_le_mul_of_nonneg_right (c _) (norm_nonneg _)) (I.norm.const_mul C) (.of_forall fun x => by fun_prop),fun t => .of (J t)⟩
  let f (t : ℝ) x := χ (t•x)*ψ x
  have f0 : f 0=ψ := by simp [f,z]
  have D t i k x : PD (f t) i k x=χ (t•x)*PD ψ i k x+t*PD χ i k (t•x)*ψ x := by
    rw [PD,HasFDerivAt.fderiv (f:=f t) (((T.1.differentiable (by simp) _).hasFDerivAt.comp x ((hasFDerivAt_id x).const_smul t)).mul (s.differentiable (by simp) x).hasFDerivAt)]; simp [PD]; /-> ⊢ ψ x * (t * (fderiv ℝ χ (t • x)) (Pi.single i (EuclideanSpace.single k 1))) = t * (fderiv ℝ χ (t • x)) (Pi.single i (EuclideanSpace.single k 1)) * ψ x -/ ring
  have fin {w : ℝ → Cf → ℝ} {g : ℝ → ℝ} {v} (h : ∀ t, HI (w t) (g t)) (c : Continuous g) (k : HI (w 0) v) : Tendsto (fun t => ∫ x, w t x) (𝓝 0) (𝓝 v) := by
    rw [← k.2]; simp only [(h _).2]; /-> ⊢ Tendsto (fun t => g t) (𝓝 0) (𝓝 (g 0)) -/ exact c.tendsto 0
  refine ⟨f,fun t h => ⟨⟨(T.1.comp (contDiff_const_smul t)).mul s,(T.2.comp_smul h).mul_right⟩,fun i j a b x => ?_⟩,?_,?_⟩
  --> t : ℝ;  h : t ≠ 0;  i j : Fin 17;  a : i ≠ j;  b : ↑i < 9 ↔ ↑j < 9;  x : Fin 17 → Space
  --> ⊢ f t (x ∘ ⇑(Equiv.swap i j)) = -f t x
  · simp only [f,A i j a b,mul_neg]; rw [← S (Equiv.swap i j) (t•x)]; /-> ⊢ -(χ (t • x ∘ ⇑(Equiv.swap i j)) * ψ x) = -(χ ((t • x) ∘ ⇑(Equiv.swap i j)) * ψ x) -/ rfl
  --> ⊢ Tendsto (fun t => ∫ (x : Cf), f t x ^ 2) (𝓝 0) (𝓝 N)
  · obtain ⟨g,c,h⟩ := K T T n.1
    --> g : ℝ → ℝ;  c : Continuous g;  h : ∀ (t : ℝ), HI (fun x => χ (t • x) * χ (t • x) * ψ x ^ 2) (g t)
    exact fin (fun t => (h t).cg (fun x => by simp only [f]; ring) rfl) c (by rwa [f0])
  --> ⊢ Tendsto (fun t => ∫ (x : Cf), eden V (f t) x) (𝓝 0) (𝓝 E)
  have X i k : Integrable fun x => PD ψ i k x*ψ x := ((memLp_two_iff_integrable_sq (measurable_fderiv_apply_const ℝ ψ _).aestronglyMeasurable).2 (d i k)).integrable_mul ((memLp_two_iff_integrable_sq s.continuous.aestronglyMeasurable).2 n.1)
  have T' i k : PD χ i k ∈ Test Cf := tD T _
  choose a ac ah using fun i k => K T T (d i k)
  --> a : Fin 17 → Fin 3 → ℝ → ℝ;  ac : ∀ (i : Fin 17) (k : Fin 3), Continuous (a i k)
  --> ah : ∀ (i : Fin 17) (k : Fin 3) (t : ℝ), HI (fun x => χ (t • x) * χ (t • x) * PD ψ i k x ^ 2) (a i k t)
  choose b bc bh using fun i k => K T (T' i k) (X i k)
  --> b : Fin 17 → Fin 3 → ℝ → ℝ;  bc : ∀ (i : Fin 17) (k : Fin 3), Continuous (b i k)
  --> bh : ∀ (i : Fin 17) (k : Fin 3) (t : ℝ), HI (fun x => χ (t • x) * PD χ i k (t • x) * (PD ψ i k x * ψ x)) (b i k t)
  choose c cc ch using fun i k => K (T' i k) (T' i k) n.1
  --> c : Fin 17 → Fin 3 → ℝ → ℝ;  cc : ∀ (i : Fin 17) (k : Fin 3), Continuous (c i k)
  --> ch : ∀ (i : Fin 17) (k : Fin 3) (t : ℝ), HI (fun x => PD χ i k (t • x) * PD χ i k (t • x) * ψ x ^ 2) (c i k t)
  obtain ⟨g,gc,gh⟩ := K T T ((e.sub (HI.sum univ fun i _ => HI.sum univ fun k _ => (HI.of (d i k)).mul (1/2))).cg (g:=fun x => V x*ψ x^2) (by simp [eden]) rfl).1
  --> g : ℝ → ℝ;  gc : Continuous g
  --> gh : ∀ (t : ℝ), HI (fun x => χ (t • x) * χ (t • x) * (V x * ψ x ^ 2)) (g t)
  refine fin (fun t => ((HI.sum univ fun i _ => HI.sum univ fun k _ => (((ah i k t).mul (1/2)).add ((bh i k t).mul t)).add ((ch i k t).mul (t^2/2))).add (gh t)).cg (fun x => ?_) rfl) (by fun_prop) (by rwa [f0])
  --> t : ℝ;  x : Cf
  --> ⊢ ∑ i, ∑ i_1, (1 / 2 * (χ (t • x) * χ (t • x) * PD ψ i i_1 x ^ 2) + t * (χ (t • x) * PD χ i i_1 (t • x) * (PD ψ i i_1 x * ψ x)) + t ^ 2 / 2 * (PD χ i i_1 (t • x) * PD χ i i_1 (t • x) * ψ x ^ 2)) + χ (t • x) * χ (t • x) * (V x * ψ x ^ 2) = eden V (f t) x
  exact congrArg₂ _ (sum_congr rfl fun _ _ => sum_congr rfl fun _ _ => by rw [D]; ring) (by simp only [f]; /-> ⊢ χ (t • x) * χ (t • x) * (V x * ψ x ^ 2) = V x * (χ (t • x) * ψ x) ^ 2 -/ ring)
lemma tI {u} (T : u ∈ Test Space) {w : Space → ℝ} (c : Continuous w) (z : ∀ x, u x=0 → w x=0) : Integrable w := c.integrable_of_hasCompactSupport (T.2.mono fun x a b => a (z x b))
def kin (u : Space → ℝ) (x) := ∑ k, pd u k x^2
lemma kinI {u} (T : u ∈ Test Space) : Integrable (kin u) := integrable_finset_sum _ fun k _ => (tL (tD T _)).integrable_sq
lemma hardy0 {u} (T : u ∈ Test Space) (a : Space) {e : ℝ} (h : 0<e) : ∃ v ≤ 4*∫ x, kin u x, HI (fun x => u x^2/(‖x-a‖^2+e)) v := by
  let w (x : Space) := (‖x-a‖^2+e)⁻¹
  have wc : Continuous w := Continuous.inv₀ (by fun_prop) fun x => by positivity
  have uc := T.1.continuous
  --> uc : Continuous u
  have dc k : Continuous (pd u k) := (tD T _).1.continuous
  have H k : HI (fun x => (w x-2*(x k-a k)^2*w x^2)*u x^2+2*(x k-a k)*w x*u x*pd u k x) 0 := by
    let f (x : Space) := (x k-a k)*w x*(u x*u x)
    have du x := (T.1.differentiable (by simp) x).hasFDerivAt
    --> du : ∀ (x : Space), HasFDerivAt u (fderiv ℝ u x) x
    have D (x : Space) := ((((EuclideanSpace.proj k).hasFDerivAt (x:=x)).sub_const (a k)).mul ((hasDerivAt_inv (show ‖x-a‖^2+e≠0 by positivity)).comp_hasFDerivAt x (((hasFDerivAt_id x).sub_const a).norm_sq.add_const e))).mul ((du x).mul (du x))
    have E x : pd f k x=(w x-2*(x k-a k)^2*w x^2)*u x^2+2*(x k-a k)*w x*u x*pd u k x := by
      rw [pd,HasFDerivAt.fderiv (f:=f) (D x)]; simp [pd,w,EuclideanSpace.inner_single_right]; ring
    have I : Integrable (pd f k) := by rw [funext E]; /-> ⊢ Integrable (fun x => (w x - 2 * (x.ofLp k - a.ofLp k) ^ 2 * w x ^ 2) * u x ^ 2 + 2 * (x.ofLp k - a.ofLp k) * w x * u x * pd u k x) volume -/ exact tI T (by fun_prop) (by simp +contextual)
    refine HI.cg ⟨I,?_⟩ E rfl
    --> ⊢ ∫ (x : Space), pd f k x = 0
    simpa [pd] using integral_mul_fderiv_eq_neg_fderiv_mul_of_integrable (μ:=volume) (f:=fun _ => (1:ℝ)) (g:=f) (v:=EuclideanSpace.single k 1) (by simp) (I.const_mul 1) (tI T (by fun_prop) (by simp +contextual [f])) (by simp) (fun x _ => (D x).differentiableAt)
  have I := HI.of (tI T (w:=fun x => u x^2*w x) (by fun_prop) (by simp +contextual))
  --> I : HI (fun x => u x ^ 2 * w x) (∫ (x : Space), u x ^ 2 * w x)
  refine ⟨_,(I.le (((HI.of (kinI T)).mul 4).add ((HI.sum univ fun k _ => H k).mul 2)) fun x => ?_).trans_eq (by simp),I⟩
  --> x : Space
  --> ⊢ u x ^ 2 * w x ≤ 4 * kin u x + 2 * ∑ i, ((w x - 2 * (x.ofLp i - a.ofLp i) ^ 2 * w x ^ 2) * u x ^ 2 + 2 * (x.ofLp i - a.ofLp i) * w x * u x * pd u i x)
  have E : w x*(‖x-a‖^2+e)=1 := inv_mul_cancel₀ (by positivity)
  simp only [nsq,PiLp.sub_apply] at E; simp only [kin,Fin.sum_univ_three]
  --> E : w x * ((x.ofLp 0 - a.ofLp 0) ^ 2 + (x.ofLp 1 - a.ofLp 1) ^ 2 + (x.ofLp 2 - a.ofLp 2) ^ 2 + e) = 1
  --> ⊢ u x ^ 2 * w x ≤ 4 * (pd u 0 x ^ 2 + pd u 1 x ^ 2 + pd u 2 x ^ 2) + 2 * ((w x - 2 * (x.ofLp 0 - a.ofLp 0) ^ 2 * w x ^ 2) * u x ^ 2 + 2 * (x.ofLp 0 - a.ofLp 0) * w x * u x * pd u 0 x + ((w x - 2 * (x.ofLp 1 - a.ofLp 1) ^ 2 * w x ^ 2) * u x ^ 2 + 2 * (x.ofLp 1 - a.ofLp 1) * w x * u x * pd u 1 x) + ((w x - 2 * (x.ofLp 2 - a.ofLp 2) ^ 2 * w x ^ 2) * u x ^ 2 + 2 * (x.ofLp 2 - a.ofLp 2) * w x * u x * pd u 2 x))
  have S k := sq_nonneg (2*pd u k x+(x k-a k)*w x*u x)
  --> S : ∀ (k : Fin 3), 0 ≤ (2 * pd u k x + (x.ofLp k - a.ofLp k) * w x * u x) ^ 2
  linear_combination S 0+S 1+S 2+5*w x*u x^2*E+5*(w x*u x)^2*h.le
open Filter Topology in
lemma hardy {u} (T : u ∈ Test Space) (a : Space) : ∃ v ≤ 4*∫ x, kin u x, HI (fun x => u x^2/‖x-a‖^2) v := by
  have uc := T.1.continuous
  --> uc : Continuous u
  have I : Integrable fun x => u x^2/‖x-a‖^2 := by
    have L : LocallyIntegrable (fun x : Space => (‖x‖^2)⁻¹) := locallyIntegrable_of_norm_le_rpow (C:=1) (α:=2) (by simp) (by norm_num) (.of_forall fun x => by simp [rpow_neg,zpow_ofNat]) (Measurable.aestronglyMeasurable (by fun_prop))
    simpa [sq,div_eq_mul_inv] using (L.integrable_smul_left_of_hasCompactSupport (g:=fun x => u (x+a)*u (x+a)) (by fun_prop) (T.2.comp_homeomorph (Homeomorph.addRight a)).mul_right).comp_sub_right a
  refine ⟨_,le_of_tendsto (tendsto_integral_filter_of_dominated_convergence (l:=𝓝[>] (0:ℝ)) (F:=fun e x => u x^2/(‖x-a‖^2+e)) _ (.of_forall fun _ => Measurable.aestronglyMeasurable (by fun_prop)) ?_ I ?_) ?_,.of I⟩
  --> ⊢ ∀ᶠ (n : ℝ) in 𝓝[>] 0, ∀ᵐ (a_1 : Space), ‖u a_1 ^ 2 / (‖a_1 - a‖ ^ 2 + n)‖ ≤ u a_1 ^ 2 / ‖a_1 - a‖ ^ 2
  · filter_upwards [self_mem_nhdsWithin] with e (h : 0<e)
    --> e : ℝ;  h : 0 < e  ⊢ ∀ᵐ (a_1 : Space), ‖u a_1 ^ 2 / (‖a_1 - a‖ ^ 2 + e)‖ ≤ u a_1 ^ 2 / ‖a_1 - a‖ ^ 2
    filter_upwards [volume.ae_ne a] with x n
    --> x : Space;  n : x ≠ a  ⊢ ‖u x ^ 2 / (‖x - a‖ ^ 2 + e)‖ ≤ u x ^ 2 / ‖x - a‖ ^ 2
    have := norm_pos_iff.2 (sub_ne_zero.2 n)
    --> this : 0 < ‖x - a‖
    rw [norm_of_nonneg (by positivity)]; gcongr; /-> ⊢ ‖x - a‖ ^ 2 ≤ ‖x - a‖ ^ 2 + e -/ linarith
  --> ⊢ ∀ᵐ (a_1 : Space), Tendsto (fun n => u a_1 ^ 2 / (‖a_1 - a‖ ^ 2 + n)) (𝓝[>] 0) (𝓝 (u a_1 ^ 2 / ‖a_1 - a‖ ^ 2))
  · filter_upwards [volume.ae_ne a] with x n
    --> x : Space;  n : x ≠ a
    --> ⊢ Tendsto (fun n => u x ^ 2 / (‖x - a‖ ^ 2 + n)) (𝓝[>] 0) (𝓝 (u x ^ 2 / ‖x - a‖ ^ 2))
    have := norm_pos_iff.2 (sub_ne_zero.2 n)
    --> this : 0 < ‖x - a‖
    exact tendsto_const_nhds.div (tendsto_nhdsWithin_of_tendsto_nhds (Continuous.tendsto' (by fun_prop) _ _ (add_zero _))) (by positivity)
  --> ⊢ ∀ᶠ (c : ℝ) in 𝓝[>] 0, ∫ (a_1 : Space), u a_1 ^ 2 / (‖a_1 - a‖ ^ 2 + c) ≤ 4 * ∫ (x : Space), kin u x
  · filter_upwards [self_mem_nhdsWithin] with e h
    --> e : ℝ;  h : e ∈ Set.Ioi 0
    --> ⊢ ∫ (a_1 : Space), u a_1 ^ 2 / (‖a_1 - a‖ ^ 2 + e) ≤ 4 * ∫ (x : Space), kin u x
    obtain ⟨v,l,H⟩ := hardy0 T a h; /-> v : ℝ;  l : v ≤ 4 * ∫ (x : Space), kin u x;  H : HI (fun x => u x ^ 2 / (‖x - a‖ ^ 2 + e)) v -/ rwa [H.2]
lemma couI {ψ} (T : ψ ∈ Test Cf) (i) (a : Cf → Space) (c : Continuous a) (e : ∀ y x, a (ins i y x)=a (ins i y 0)) : Integrable fun x => 1/‖x i-a x‖*ψ x^2 := by
  have uc := T.1.continuous
  --> uc : Continuous ψ
  let f x := ψ x^2/‖x i-a x‖^2
  have m : Measurable f := by fun_prop
  have mp := (volume_preserving_piFinSuccAbove (fun _ => Space) i).symm
  --> mp : MeasurePreserving (⇑(MeasurableEquiv.piFinSuccAbove (fun x => Space) i).symm) volume volume
  have E y x : f (ins i y x)=ψ (ins i y x)^2/‖x-a (ins i y 0)‖^2 := by simp only [f,insS,e y x]
  choose v l H using fun y => hardy (tS T i y) (a (ins i y 0))
  --> v : Rs → ℝ;  l : ∀ (y : Rs), v y ≤ 4 * ∫ (x : Space), kin (fun x => ψ (ins i y x)) x
  --> H : ∀ (y : Rs), HI (fun x => ψ (ins i y x) ^ 2 / ‖x - a (ins i y 0)‖ ^ 2) (v y)
  simp only [← E,kin,pdS T] at H l
  --> H : ∀ (y : Rs), HI (fun x => f (ins i y x)) (v y)
  --> l : ∀ (y : Rs), v y ≤ 4 * ∫ (x : Space), ∑ x_1, PD ψ i x_1 (ins i y x) ^ 2
  have I : Integrable f := by
    rw [← mp.integrable_comp m.aestronglyMeasurable]
    --> ⊢ Integrable (f ∘ ⇑(MeasurableEquiv.piFinSuccAbove (fun x => Space) i).symm) volume
    have M : AEStronglyMeasurable (fun p : Space × Rs => f (ins i p.2 p.1)) (volume.prod volume) := (m.comp mp.measurable).aestronglyMeasurable
    refine (integrable_prod_iff' M).2 ⟨.of_forall fun y => (H y).1,(((HI.sum univ fun k _ => HI.of (f:=fun x => PD ψ i k x^2) (tL (tD T _)).integrable_sq).sl i).mul 4).1.mono' M.norm.prod_swap.integral_prod_right' (.of_forall fun y => ?_)⟩
    --> y : Rs
    --> ⊢ ‖∫ (x : Space), ‖f (ins i (x, y).2 (x, y).1)‖‖ ≤ 4 * ∫ (x : Space), ∑ i_1, PD ψ i i_1 (ins i y x) ^ 2
    have p x : 0≤f x := by positivity
    simp only [norm_of_nonneg (p _)]; rw [norm_of_nonneg (integral_nonneg fun _ => p _),(H y).2]; /-> ⊢ v y ≤ 4 * ∫ (x : Space), ∑ i_1, PD ψ i i_1 (ins i y x) ^ 2 -/ exact l y
  refine (I.add (tL T).integrable_sq).mono' (Measurable.aestronglyMeasurable (by fun_prop)) (.of_forall fun x => ?_)
  --> x : Cf  ⊢ ‖1 / ‖x i - a x‖ * ψ x ^ 2‖ ≤ (f + fun x => ψ x ^ 2) x
  rw [norm_of_nonneg (by positivity)]; simp only [f,Pi.add_apply]
  --> ⊢ 1 / ‖x i - a x‖ * ψ x ^ 2 ≤ ψ x ^ 2 / ‖x i - a x‖ ^ 2 + ψ x ^ 2
  have (t : ℝ) : t≤t^2+1 := by nlinarith [sq_nonneg (t-1)]
  linear_combination ψ x^2*this (1/‖x i-a x‖)
def Ph (t : ℝ) (x : ℝ × ℝ) : Space := (x.1*cos t) • EuclideanSpace.single 0 1+(x.1*sin t) • EuclideanSpace.single 1 1+x.2 • EuclideanSpace.single 2 1
lemma polar {f : Space → ℝ} {v} (h : HI f v) : let μ := (volume.restrict (Set.Ioo (-π) π)).prod ((volume.restrict (Set.Ioi (0:ℝ))).prod (volume : Measure ℝ)); Integrable (fun p => p.2.1*f (Ph p.1 p.2)) μ ∧ ∫ p, p.2.1*f (Ph p.1 p.2) ∂μ=v := by
  have a := ((h.comp (EuclideanSpace.volume_preserving_symm_measurableEquiv_toLp (Fin 3)).symm).comp (volume_preserving_piFinSuccAbove (fun _ : Fin 3 => ℝ) 2).symm).comp (e:=(MeasurableEquiv.refl ℝ).prodCongr MeasurableEquiv.finTwoArrow.symm) ((MeasurePreserving.id volume).prod (volume_preserving_finTwoArrow ℝ).symm)
  --> a : HI (fun y => f ((MeasurableEquiv.toLp 2 (Fin 3 → ℝ)).symm.symm ((MeasurableEquiv.piFinSuccAbove (fun x => ℝ) 2).symm (((MeasurableEquiv.refl ℝ).prodCongr MeasurableEquiv.finTwoArrow.symm) y)))) v
  let g (p : (ℝ × ℝ) × ℝ) := f !₂[p.1.1,p.1.2,p.2]
  have b : HI g v := by
    refine (a.comp (e:=MeasurableEquiv.prodComm) Measure.measurePreserving_swap).cg (fun x => ?_) rfl
    --> x : (ℝ × ℝ) × ℝ
    --> ⊢ f ((MeasurableEquiv.toLp 2 (Fin 3 → ℝ)).symm.symm ((MeasurableEquiv.piFinSuccAbove (fun x => ℝ) 2).symm (((MeasurableEquiv.refl ℝ).prodCongr MeasurableEquiv.finTwoArrow.symm) (MeasurableEquiv.prodComm x)))) = g x
    simp only [g]; congr 1; ext k; /-> k : Fin 3  ⊢ ….ofLp k = !₂[x.1.1, x.1.2, x.2].ofLp k -/ fin_cases k <;> rfl
  let S := polarCoord.target ×ˢ (Set.univ : Set ℝ)
  have ms : MeasurableSet S := polarCoord.open_target.measurableSet.prod .univ
  have D (p : (ℝ × ℝ) × ℝ) (_ : p ∈ S) := (HasFDerivAt.prodMap p (hasFDerivAt_polarCoord_symm p.1) (hasFDerivAt_id p.2)).hasFDerivWithinAt (s:=S)
  --> D : ∀ p ∈ S, HasFDerivWithinAt (Prod.map (↑polarCoord.symm) id) ((fderivPolarCoordSymm p.1).prodMap (ContinuousLinearMap.id ℝ ℝ)) S p
  have I : Set.InjOn (Prod.map polarCoord.symm id) S := polarCoord.symm.injOn.prodMap (Set.injOn_id _)
  have R : volume.restrict (Prod.map polarCoord.symm id '' S)=volume := by
    rw [Set.prodMap_image_prod,polarCoord.symm_image_target_eq_source,Set.image_id,Measure.volume_eq_prod,← Measure.prod_restrict,Measure.restrict_congr_set polarCoord_source_ae_eq_univ]; /-> ⊢ (volume.restrict Set.univ).prod (volume.restrict Set.univ) = volume.prod volume -/ simp
  have : (volume : Measure ((ℝ × ℝ) × ℝ)).IsAddHaarMeasure := Measure.prod.instIsAddHaarMeasure _ _
  have A := integrableOn_image_iff_integrableOn_abs_det_fderiv_smul volume ms D I g
  --> A : IntegrableOn g (Prod.map (↑polarCoord.symm) id '' S) volume ↔ IntegrableOn (fun x => |((fderivPolarCoordSymm x.1).prodMap (ContinuousLinearMap.id ℝ ℝ)).det| • g (Prod.map (↑polarCoord.symm) id x)) S volume
  have B := integral_image_eq_integral_abs_det_fderiv_smul volume ms D I g
  --> B : ∫ (x : (ℝ × ℝ) × ℝ) in Prod.map (↑polarCoord.symm) id '' S, g x = ∫ (x : (ℝ × ℝ) × ℝ) in S, |((fderivPolarCoordSymm x.1).prodMap (ContinuousLinearMap.id ℝ ℝ)).det| • g (Prod.map (↑polarCoord.symm) id x)
  rw [IntegrableOn,R] at A; rw [R,b.2] at B
  --> A : Integrable g volume ↔ …
  --> B : v = ∫ (x : (ℝ × ℝ) × ℝ) in S, |((fderivPolarCoordSymm x.1).prodMap (ContinuousLinearMap.id ℝ ℝ)).det| • g (Prod.map (↑polarCoord.symm) id x)
  have e : Set.EqOn (fun p : (ℝ × ℝ) × ℝ => |((fderivPolarCoordSymm p.1).prodMap (ContinuousLinearMap.id ℝ ℝ)).det| • g (Prod.map polarCoord.symm id p)) (fun p => p.1.1*f (Ph p.1.2 (p.1.1,p.2))) S := fun p q => by
    --> p : (ℝ × ℝ) × ℝ;  q : p ∈ S
    --> ⊢ (fun p => |((fderivPolarCoordSymm p.1).prodMap (ContinuousLinearMap.id ℝ ℝ)).det| • g (Prod.map (↑polarCoord.symm) id p)) p = (fun p => p.1.1 * f (Ph p.1.2 (p.1.1, p.2))) p
    have e : g (Prod.map polarCoord.symm id p)=f (Ph p.1.2 (p.1.1,p.2)) := by simp only [g]; congr 1; ext k; /-> k : Fin 3  ⊢ !₂[(Prod.map (↑polarCoord.symm) id p).1.1, (Prod.map (↑polarCoord.symm) id p).1.2, (Prod.map (↑polarCoord.symm) id p).2].ofLp k = (Ph p.1.2 (p.1.1, p.2)).ofLp k -/ fin_cases k <;> simp [Ph]
    simp only [e,smul_eq_mul]; congr 1
    --> ⊢ |((fderivPolarCoordSymm p.1).prodMap (ContinuousLinearMap.id ℝ ℝ)).det| = p.1.1
    have := det_fderivPolarCoordSymm p.1
    --> this : (fderivPolarCoordSymm p.1).det = p.1.1
    simp only [ContinuousLinearMap.det] at this ⊢
    --> this : LinearMap.det ↑(fderivPolarCoordSymm p.1) = p.1.1
    --> ⊢ |LinearMap.det ↑((fderivPolarCoordSymm p.1).prodMap (ContinuousLinearMap.id ℝ ℝ))| = p.1.1
    rw [ContinuousLinearMap.coe_prodMap,LinearMap.det_prodMap,this]; /-> ⊢ |p.1.1 * LinearMap.det ↑(ContinuousLinearMap.id ℝ ℝ)| = p.1.1 -/ simpa using le_of_lt q.1.1
  replace A := (A.1 b.1).congr_fun e ms
  --> A : IntegrableOn (fun p => p.1.1 * f (Ph p.1.2 (p.1.1, p.2))) S volume
  rw [setIntegral_congr_fun ms e] at B
  --> B : v = ∫ (x : (ℝ × ℝ) × ℝ) in S, x.1.1 * f (Ph x.1.2 (x.1.1, x.2)) ∂volume
  have r : volume.restrict S=((volume.restrict (Set.Ioi 0)).prod (volume.restrict (Set.Ioo (-π) π))).prod volume := by rw [Measure.prod_restrict,Measure.restrict_prod_eq_prod_univ]; /-> ⊢ volume.restrict S = ((volume.prod volume).prod volume).restrict ((Set.Ioi 0 ×ˢ Set.Ioo (-π) π) ×ˢ Set.univ) -/ rfl
  intro μ
  --> μ : Measure (ℝ × ℝ × ℝ)
  --> ⊢ Integrable (fun p => p.2.1 * f (Ph p.1 p.2)) μ ∧ ∫ (p : ℝ × ℝ × ℝ), p.2.1 * f (Ph p.1 p.2) ∂μ = v
  have m : MeasurePreserving (MeasurableEquiv.prodAssoc.symm.trans (MeasurableEquiv.prodComm.prodCongr (.refl ℝ))) μ (volume.restrict S) := by
    rw [r]; /-> ⊢ MeasurePreserving … μ (((volume.restrict (Set.Ioi 0)).prod (volume.restrict (Set.Ioo (-π) π))).prod volume) -/ exact (Measure.measurePreserving_swap.prod (.id _)).comp (measurePreserving_prodAssoc _ _ _).symm
  exact ⟨m.integrable_comp_of_integrable A,(m.integral_comp' _).trans B.symm⟩
lemma FDe (s) {q : ℝ} (h : 0<q) : (2/√(π*s)*exp (-(q/s))-FF s q)/(2*q)=FD s q := by
  have H (x : ℝ) : exp (-x)=boys 0 x-2*x*boys 1 x := by
    have K := ftc (g:=fun t => t^(2*0)*exp (-x*t^2)-2*x*(t^(2*1)*exp (-x*t^2))) (fun t => ((hasDerivAt_id' t).fun_mul ((hasDerivAt_pow 2 t).const_mul (-x)).exp).congr_deriv (by norm_num; ring)) (by fun_prop) 0 1
    ilin at K; unfold boys; rw [K]; simp
  rw [H,FF,FD,div_eq_iff (by positivity)]; /-> ⊢ 2 / √(π * s) * (boys 0 (q / s) - 2 * (q / s) * boys 1 (q / s)) - 2 / √(π * s) * boys 0 (q / s) = -2 / √(π * s) * boys 1 (q / s) / s * (2 * q) -/ ring
def dfl : Iv := ⟨0,1,1,0,1,by simp,by simp,by simp,by simp,by simp⟩
section
variable (F : Facts)
include F
lemma rrp {i} (h : i<nr) : 0≤rr i ∧ rr i< rr (i+1) := F.2.1.2.2.2.2.2.2.1 i h
lemma zzp {j} (h : j<nz) : zz j<zz (j+1) := F.2.1.2.2.2.2.2.2.2 j h
lemma wrp {i} (h : i<nr) : 0<wr i := by have := rrp F h; unfold wr; /-> this : 0 ≤ rr i ∧ rr i < rr (i + 1)  ⊢ 0 < (rr (i + 1) ^ 2 - rr i ^ 2) / 2 -/ nlinarith
lemma qmp {i} (h : i<nr) : 0<qm i := by have := rrp F h; unfold qm; /-> this : 0 ≤ rr i ∧ rr i < rr (i + 1)  ⊢ 0 < (rr (i + 1) ^ 2 + rr i ^ 2) / 2 -/ nlinarith
lemma hzp {j} (h : j<nz) : 0<hz j := sub_pos.2 (zzp F h)
def IR {i} (h : i<nr) : Iv := ⟨rr i,rr (i+1),0,1,wr i,(rrp F h).2,by simpa using (rrp F h).1,by simp,wrp F h,by unfold wr; /-> ⊢ (rr (i + 1) ^ 2 - rr i ^ 2) / 2 = (rr (i + 1) - rr i) * (0 + 1 * (rr i + rr (i + 1)) / 2) -/ ring⟩
def IZ {j} (h : j<nz) : Iv := ⟨zz j,zz (j+1),1,0,hz j,zzp F h,by simp,by simp,hzp F h,by simp [hz]⟩
def cm (i j : ℕ) := (if h : i<nr then IR F h else dfl).m.prod (if h : j<nz then IZ F h else dfl).m
instance (i j) : CS (cm F i j) := by unfold cm; /-> ⊢ CS ((if h : i < nr then IR F h else dfl).m.prod (if h : j < nz then IZ F h else dfl).m) -/ infer_instance
instance (i j) : IsProbabilityMeasure (cm F i j) := by unfold cm; /-> ⊢ IsProbabilityMeasure ((if h : i < nr then IR F h else dfl).m.prod (if h : j < nz then IZ F h else dfl).m) -/ infer_instance
lemma cme {i j} (a : i<nr) (b : j<nz) : cm F i j=(IR F a).m.prod (IZ F b).m := by simp [cm,a,b]
def cel (i j : ℕ) := Set.Ioc (rr i) (rr (i+1)) ×ˢ Set.Ioc (zz j) (zz (j+1))
omit F in
lemma celI (i j) {f : ℝ × ℝ → ℝ} (c : Continuous f) : IntegrableOn f (cel i j) := (c.continuousOn.integrableOn_compact (isCompact_Icc.prod isCompact_Icc)).mono_set (Set.prod_mono Set.Ioc_subset_Icc_self Set.Ioc_subset_Icc_self)
lemma cmi {i j} (a : i<nr) (b : j<nz) {f : ℝ × ℝ → ℝ} (c : Continuous f) : wr i*hz j*∫ x, f x ∂cm F i j=∫ x in cel i j, x.1*f x := by
  rw [cme F a b,integral_prod _ (ci c),cel,Measure.volume_eq_prod,setIntegral_prod _ (celI i j (by fun_prop))]
  --> ⊢ wr i * hz j * ∫ (x : ℝ), ∫ (y : ℝ), f (x, y) ∂(IZ F b).m ∂(IR F a).m = ∫ (x : ℝ) in Set.Ioc (rr i) (rr (i + 1)), ∫ (y : ℝ) in Set.Ioc (zz j) (zz (j + 1)), (x, y).1 * f (x, y)
  simp only [Iv.int,IR,IZ,zero_mul,add_zero,zero_add,one_mul,intervalIntegral.integral_of_le (rrp F a).2.le,intervalIntegral.integral_of_le (zzp F b).le,integral_const_mul,← mul_div_assoc,integral_div]
  --> ⊢ (wr i * hz j * ∫ (x : ℝ) in Set.Ioc (rr i) (rr (i + 1)), x * ∫ (y : ℝ) in Set.Ioc (zz j) (zz (j + 1)), f (x, y) ∂volume ∂volume) / wr i / hz j = ∫ (x : ℝ) in Set.Ioc (rr i) (rr (i + 1)), x * ∫ (a : ℝ) in Set.Ioc (zz j) (zz (j + 1)), f (x, a)
  have := wrp F a; have := hzp F b; /-> this✝ : 0 < wr i;  this : 0 < hz j -/ field_simp
omit F in
lemma uq {r : ℕ → ℝ} {n i j x} (h : ∀ i<n, r i< r (i+1)) (a : i<n) (p : r i<x) (q : x≤ r (j+1)) : i≤j := by
  by_contra! c
  --> c : j < i  ⊢ False
  have this k (l : j+1≤k) : k<n → r (j+1)≤ r k := by
    induction k,l using Nat.le_induction with
    --> ⊢ j + 1 < n → r (j + 1) ≤ r (j + 1)
    | base => simp
    --> ih : k < n → r (j + 1) ≤ r k  ⊢ k + 1 < n → r (j + 1) ≤ r (k + 1)
    | succ k _ ih => exact fun _ => (ih (by omega)).trans (h k (by omega)).le
  linarith [this i c a]
omit F in
lemma exq {r : ℕ → ℝ} {n x} (a : r 0<x) (b : x≤ r n) : ∃ i<n, x ∈ Set.Ioc (r i) (r (i+1)) := by
  induction n with
  | zero => linarith
  | succ n ih =>
    rcases le_or_gt x (r n) with h|h
    · obtain ⟨i,p,q⟩ := ih h; exact ⟨i,by omega,q⟩
    · exact ⟨n,by omega,h,b⟩
lemma master {f : Space → ℝ} {v} (h : HI f v) (o : ∀ t x, 4000≤x.1 ∨ x.2≤ -4000 ∨ 4000≤x.2 → 0≤f (Ph t x)) {H : ℝ → ℝ} (c : Continuous H) (k : ∀ t, ∃ g : ℕ → ℕ → ℝ × ℝ → ℝ, (∀ i j, Continuous (g i j)) ∧ (∀ i<nr, ∀ j<nz, ∀ x ∈ cel i j, g i j x≤f (Ph t x)) ∧ H t≤SS fun i j => wr i*hz j*∫ x, g i j x ∂cm F i j) : ∫ t in -π..π, H t≤v := by
  obtain ⟨I,E⟩ := polar h
  --> I : Integrable (fun p => p.2.1 * f (Ph p.1 p.2)) ((volume.restrict (Set.Ioo (-π) π)).prod ((volume.restrict (Set.Ioi 0)).prod volume))
  --> E : ∫ (p : ℝ × ℝ × ℝ), p.2.1 * f (Ph p.1 p.2) ∂(volume.restrict (Set.Ioo (-π) π)).prod ((volume.restrict (Set.Ioi 0)).prod volume) = v
  rw [← E,integral_prod _ I,intervalIntegral.integral_of_le (by linarith [pi_pos]),integral_Ioc_eq_integral_Ioo]
  --> ⊢ ∫ (t : ℝ) in Set.Ioo (-π) π, H t ∂volume ≤ ∫ (x : ℝ) in Set.Ioo (-π) π, ∫ (y : ℝ × ℝ), (x, y).2.1 * f (Ph (x, y).1 (x, y).2) ∂(volume.restrict (Set.Ioi 0)).prod volume
  refine integral_mono_ae (c.integrableOn_Icc.mono_set Set.Ioo_subset_Icc_self) I.integral_prod_left (I.prod_right_ae.mono fun t J => ?_)
  --> t : ℝ
  --> J : Integrable (fun y => (t, y).2.1 * f (Ph (t, y).1 (t, y).2)) ((volume.restrict (Set.Ioi 0)).prod volume)
  --> ⊢ H t ≤ (fun x => …) t
  obtain ⟨g,gc,l,k⟩ := k t
  --> g : ℕ → ℕ → ℝ × ℝ → ℝ;  gc : ∀ (i j : ℕ), Continuous (g i j)
  --> l : ∀ i < nr, ∀ j < nz, ∀ x ∈ cel i j, g i j x ≤ f (Ph t x)
  --> k : H t ≤ SS fun i j => wr i * hz j * ∫ (x : ℝ × ℝ), g i j x ∂cm F i j
  dsimp only at J ⊢; rw [Measure.restrict_prod_eq_prod_univ] at J ⊢
  --> J : Integrable (fun y => y.1 * f (Ph t y)) ((volume.prod volume).restrict (Set.Ioi 0 ×ˢ Set.univ))
  --> ⊢ H t ≤ ∫ (y : ℝ × ℝ) in Set.Ioi 0 ×ˢ Set.univ, y.1 * f (Ph t y) ∂volume.prod volume
  have m i j : MeasurableSet (cel i j) := measurableSet_Ioc.prod measurableSet_Ioc
  have s (p : Fin nr × Fin nz) : cel p.1 p.2 ⊆ Set.Ioi 0 ×ˢ Set.univ := fun x a => ⟨(rrp F p.1.2).1.trans_lt a.1.1,trivial⟩
  have N := setIntegral_nonneg (μ:=volume) (f:=fun x : ℝ × ℝ => x.1*f (Ph t x)) (((measurableSet_Ioi (a:=0)).prod .univ).diff (.iUnion fun p : Fin nr × Fin nz => m p.1 p.2)) fun x ⟨a,b⟩ => mul_nonneg (le_of_lt a.1) (o t x (by
    --> x : ℝ × ℝ;  x✝ : x ∈ Set.Ioi 0 ×ˢ Set.univ \ ⋃ b, cel ↑b.1 ↑b.2;  a : x ∈ Set.Ioi 0 ×ˢ Set.univ
    --> b : x ∉ ⋃ b, cel ↑b.1 ↑b.2  ⊢ 4000 ≤ x.1 ∨ x.2 ≤ -4000 ∨ 4000 ≤ x.2
    by_contra! n
    --> n : x.1 < 4000 ∧ -4000 < x.2 ∧ x.2 < 4000  ⊢ False
    obtain ⟨-,-,r0,r1,z0,z1,-⟩ := F.2.1
    --> r0 : rr 0 = 0;  r1 : 4000 ≤ rr nr;  z0 : zz 0 ≤ -4000;  z1 : 4000 ≤ zz nz
    obtain ⟨i,i1,i2⟩ := exq (r:=rr) (r0.trans_lt a.1) (n.1.le.trans r1)
    --> i : ℕ;  i1 : i < nr;  i2 : x.1 ∈ Set.Ioc (rr i) (rr (i + 1))
    obtain ⟨j,j1,j2⟩ := exq (r:=zz) (z0.trans_lt n.2.1) (n.2.2.le.trans z1)
    --> j : ℕ;  j1 : j < nz;  j2 : x.2 ∈ Set.Ioc (zz j) (zz (j + 1))
    exact b (Set.mem_iUnion.2 ⟨(⟨i,i1⟩,⟨j,j1⟩),i2,j2⟩)))
  --> N : 0 ≤ ∫ (x : ℝ × ℝ) in Set.Ioi 0 ×ˢ Set.univ \ ⋃ b, cel ↑b.1 ↑b.2, x.1 * f (Ph t x)
  rw [← Measure.volume_eq_prod] at J ⊢
  --> J : Integrable (fun y => y.1 * f (Ph t y)) (volume.restrict (Set.Ioi 0 ×ˢ Set.univ))
  --> ⊢ H t ≤ ∫ (y : ℝ × ℝ) in Set.Ioi 0 ×ˢ Set.univ, y.1 * f (Ph t y) ∂volume
  rw [integral_diff (.iUnion fun _ => m _ _) J (Set.iUnion_subset s),sub_nonneg,integral_iUnion_fintype (fun _ => m _ _) ?_ fun p => IntegrableOn.mono_set J (s p)] at N
  --> N : ∑ i, ∫ (x : ℝ × ℝ) in cel ↑i.1 ↑i.2, x.1 * f (Ph t x) ∂volume ≤ ∫ (x : ℝ × ℝ) in Set.Ioi 0 ×ˢ Set.univ, x.1 * f (Ph t x) ∂volume
  · refine k.trans (le_trans ?_ N)
    --> ⊢ (SS fun i j => wr i * hz j * ∫ (x : ℝ × ℝ), g i j x ∂cm F i j) ≤ ∑ i, ∫ (x : ℝ × ℝ) in cel ↑i.1 ↑i.2, x.1 * f (Ph t x) ∂volume
    simp only [SS,sum_range,Fintype.sum_prod_type]
    --> ⊢ ∑ i, ∑ i_1, wr ↑i * hz ↑i_1 * ∫ (x : ℝ × ℝ), g (↑i) (↑i_1) x ∂cm F ↑i ↑i_1 ≤ ∑ x, ∑ x_1, ∫ (x : ℝ × ℝ) in cel ↑x ↑x_1, x.1 * f (Ph t x) ∂volume
    refine sum_le_sum fun i _ => sum_le_sum fun j _ => ?_
    --> i : Fin nr;  x✝¹ : i ∈ univ;  j : Fin nz;  x✝ : j ∈ univ
    --> ⊢ wr ↑i * hz ↑j * ∫ (x : ℝ × ℝ), g (↑i) (↑j) x ∂cm F ↑i ↑j ≤ ∫ (x : ℝ × ℝ) in cel ↑i ↑j, x.1 * f (Ph t x) ∂volume
    rw [cmi F i.2 j.2 (gc _ _)]
    --> ⊢ ∫ (x : ℝ × ℝ) in cel ↑i ↑j, x.1 * g (↑i) (↑j) x ≤ ∫ (x : ℝ × ℝ) in cel ↑i ↑j, x.1 * f (Ph t x) ∂volume
    exact setIntegral_mono_on (celI _ _ (by fun_prop)) (IntegrableOn.mono_set J (s (i,j))) (m _ _) fun x a => mul_le_mul_of_nonneg_left (l i i.2 j j.2 x a) (le_of_lt (s (i,j) a).1)
  --> N : ∫ (x : ℝ × ℝ) in ⋃ b, cel ↑b.1 ↑b.2, x.1 * f (Ph t x) ∂volume ≤ ∫ (x : ℝ × ℝ) in Set.Ioi 0 ×ˢ Set.univ, x.1 * f (Ph t x) ∂volume
  --> ⊢ Pairwise (Function.onFun Disjoint fun x => cel ↑x.1 ↑x.2)
  · refine fun p q n => Set.disjoint_left.2 fun x a b => n ?_
    --> p q : Fin nr × Fin nz;  n : p ≠ q;  x : ℝ × ℝ;  a : x ∈ (fun x => cel ↑x.1 ↑x.2) p
    --> b : x ∈ (fun x => cel ↑x.1 ↑x.2) q  ⊢ p = q
    have R i (h : i<nr) := (rrp F h).2; have Z i (h : i<nz) := zzp F h
    --> R : ∀ i < nr, rr i < rr (i + 1);  Z : ∀ i < nz, zz i < zz (i + 1)
    ext
    --> ⊢ ↑p.1 = ↑q.1
    exacts [(uq R p.1.2 a.1.1 b.1.2).antisymm (uq R q.1.2 b.1.1 a.1.2),(uq Z p.2.2 a.2.1 b.2.2).antisymm (uq Z q.2.2 b.2.1 a.2.2)]
def del (p i j : ℕ) (x : ℝ × ℝ) := vB p i j*(x.1^2-qm i)+vC p i j*(x.2-zm j)
lemma mom {i j} (a : i<nr) (b : j<nz) : ∫ x, x.1^2 ∂cm F i j=qm i ∧ ∫ x, x.2 ∂cm F i j=zm j := by
  rw [cme F a b,integral_fun_fst (fun x : ℝ => x^2),integral_fun_snd (fun x : ℝ => x)]; simp only [probReal_univ,one_smul]
  --> ⊢ ∫ (x : ℝ), x ^ 2 ∂(IR F a).m = qm i ∧ ∫ (y : ℝ), y ∂(IZ F b).m = zm j
  rw [Iv.poly _ (fun x => x^2) 0 0 1 (by simp),Iv.poly _ (fun x => x) 0 1 0 (by simp),div_eq_iff (Iv.Wp _).ne',div_eq_iff (Iv.Wp _).ne']
  simp only [IR,IZ,qm,wr,zm,hz]; constructor <;> ring
lemma plane {p} (P : p<2) {u v w : ℝ × ℝ → ℝ} (a : Continuous u) (b : Continuous v) (c : Continuous w) (d : ∀ x y, HasDerivAt (fun x => u (x,y)) (v (x,y)) x) (e : ∀ x y, HasDerivAt (fun y => u (x,y)) (w (x,y)) y) : BB p 0 (fun i j => ∫ x, u x ∂cm F i j)≤SS fun i j => wr i*hz j*∫ x, 0.4999*(v x^2+w x^2)+(vM p i j+del p i j x)*u x^2 ∂cm F i j := by
  have K := (F.2.2.1 p P).2.2.2
  --> K : ∀ i < nr, ∀ j < nz, 0 < eta p i j ∧ 0 < kr p i j ∧ 0 < kz p i j
  have A := sum_le_sum fun j (J : j ∈ range nz) => chain nr (fun i => wr i*hz j*kr p i j*∫ x, v x^2 ∂cm F i j) (fun i => ∫ x, u x ∂cm F i j) (fun i => wr i*hz j/(2*kr p i j)) (fun i => rr i*hz j) (fun i => rr i*hz j*∫ y, u (rr i,y) ∂(IZ F (mem_range.1 J)).m) fun i I => by
    --> j : ℕ;  J : j ∈ range nz;  i : ℕ;  I : i < nr
    --> ⊢ Flux (wr i * hz j * kr p i j * ∫ (x : ℝ × ℝ), v x ^ 2 ∂cm F i j) (∫ (x : ℝ × ℝ), u x ∂cm F i j) (wr i * hz j / (2 * kr p i j)) (rr i * hz j) (rr (i + 1) * hz j) (rr i * hz j * ∫ (y : ℝ), u (rr i, y) ∂(IZ F ⋯).m) (rr (i + 1) * hz j * ∫ (y : ℝ), u (rr (i + 1), y) ∂(IZ F ⋯).m)
    have J := mem_range.1 J
    --> J : j < nz
    simpa only [cme F I J,IR,IZ,zero_add,one_mul] using flux2 (IR F I) (IZ F J) a b d (K i I j J).2.1
  --> A : ∑ i ∈ range nz, ∑ i_1 ∈ range nr, (if i_1 + 1 < nr then (rr (i_1 + 1) * hz i) ^ 2 / (wr i_1 * hz i / (2 * kr p i_1 i) + wr (i_1 + 1) * hz i / (2 * kr p (i_1 + 1) i)) else 0) * (∫ (x : ℝ × ℝ), u x ∂cm F (i_1 + 1) i - ∫ (x : ℝ × ℝ), u x ∂cm F i_1 i) ^ 2 ≤ ∑ i ∈ range nz, ∑ i_1 ∈ range nr, wr i_1 * hz i * kr p i_1 i * ∫ (x : ℝ × ℝ), v x ^ 2 ∂cm F i_1 i
  have B := sum_le_sum fun i (I : i ∈ range nr) => chain nz (fun j => wr i*hz j*kz p i j*∫ x, w x^2 ∂cm F i j) (fun j => ∫ x, u x ∂cm F i j) (fun j => wr i*hz j/(2*kz p i j)) (fun j => wr i) (fun j => wr i*∫ y, u (y,zz j) ∂(IR F (mem_range.1 I)).m) fun j J => by
    --> i : ℕ;  I : i ∈ range nr;  j : ℕ;  J : j < nz
    --> ⊢ Flux (wr i * hz j * kz p i j * ∫ (x : ℝ × ℝ), w x ^ 2 ∂cm F i j) (∫ (x : ℝ × ℝ), u x ∂cm F i j) (wr i * hz j / (2 * kz p i j)) (wr i) (wr i) (wr i * ∫ (y : ℝ), u (y, zz j) ∂(IR F ⋯).m) (wr i * ∫ (y : ℝ), u (y, zz (j + 1)) ∂(IR F ⋯).m)
    have I := mem_range.1 I
    --> I : i < nr
    have H := flux2 (IZ F J) (IR F I) (u:=fun x => u x.swap) (v:=fun x => w x.swap) (by fun_prop) (by fun_prop) (fun x y => e y x) (K i I j J).2.2
    rw [integral_prod_swap u,integral_prod_swap (fun x => w x^2)] at H
    simpa only [cme F I J,IR,IZ,zero_mul,add_zero,one_mul,mul_comm (hz j),Prod.swap_prod_mk] using H
  --> B : ∑ i ∈ range nr, ∑ i_1 ∈ range nz, (if i_1 + 1 < nz then wr i ^ 2 / (wr i * hz i_1 / (2 * kz p i i_1) + wr i * hz (i_1 + 1) / (2 * kz p i (i_1 + 1))) else 0) * (∫ (x : ℝ × ℝ), u x ∂cm F i (i_1 + 1) - ∫ (x : ℝ × ℝ), u x ∂cm F i i_1) ^ 2 ≤ ∑ i ∈ range nr, ∑ i_1 ∈ range nz, wr i * hz i_1 * kz p i i_1 * ∫ (x : ℝ × ℝ), w x ^ 2 ∂cm F i i_1
  rw [sum_comm,sum_comm (s:=range nz)] at A
  --> A : ∑ y ∈ range nr, ∑ x ∈ range nz, (if y + 1 < nr then (rr (y + 1) * hz x) ^ 2 / (wr y * hz x / (2 * kr p y x) + wr (y + 1) * hz x / (2 * kr p (y + 1) x)) else 0) * (∫ (x : ℝ × ℝ), u x ∂cm F (y + 1) x - ∫ (x : ℝ × ℝ), u x ∂cm F y x) ^ 2 ≤ ∑ y ∈ range nr, ∑ x ∈ range nz, wr y * hz x * kr p y x * ∫ (x : ℝ × ℝ), v x ^ 2 ∂cm F y x
  refine le_of_add_le_add_right (le_trans ?_ (add_le_add le_rfl (add_le_add A B)))
  simp only [BB,SS,← sum_add_distrib]; refine SSle fun i I j J => ?_
  --> i : ℕ;  I : i < nr;  j : ℕ;  J : j < nz  ⊢ (long)
  have X := poin2 (IR F I) (IZ F J) a b c d e
  --> X : ∫ (x : ℝ × ℝ), u x ^ 2 ∂(IR F I).m.prod (IZ F J).m ≤ (∫ (x : ℝ × ℝ), u x ∂(IR F I).m.prod (IZ F J).m) ^ 2 + ((IR F I).b - (IR F I).a) ^ 2 / 6 * ∫ (x : ℝ × ℝ), v x ^ 2 ∂(IR F I).m.prod (IZ F J).m + ((IZ F J).b - (IZ F J).a) ^ 2 / 6 * ∫ (x : ℝ × ℝ), w x ^ 2 ∂(IR F I).m.prod (IZ F J).m
  --> ⊢ (long)
  have dc : Continuous (del p i j) := by unfold del; /-> ⊢ Continuous fun x => vB p i j * (x.1 ^ 2 - qm i) + vC p i j * (x.2 - zm j) -/ fun_prop
  have Y := pot2 (IR F I) (IZ F J) a dc (vM p i j) (o:=osc p i j) (K i I j J).1 (by rw [← cme]; unfold del; lin; simp [mom F I J]) fun x ⟨r,s⟩ ⟨y,z⟩ => by
    --> x : ℝ × ℝ;  x✝¹ : x.1 ∈ Set.Icc (IR F I).a (IR F I).b;  x✝ : x.2 ∈ Set.Icc (IZ F J).a (IZ F J).b
    --> r : (IR F I).a ≤ x.1;  s : x.1 ≤ (IR F I).b;  y : (IZ F J).a ≤ x.2;  z : x.2 ≤ (IZ F J).b
    --> ⊢ |del p i j x| ≤ osc p i j
    simp only [IR,IZ] at r s y z; have := (rrp F I).1
    --> r : rr i ≤ x.1;  s : x.1 ≤ rr (i + 1);  y : zz j ≤ x.2;  z : x.2 ≤ zz (j + 1);  this : 0 ≤ rr i
    refine (abs_add_le _ _).trans ?_
    --> ⊢ |vB p i j * (x.1 ^ 2 - qm i)| + |vC p i j * (x.2 - zm j)| ≤ osc p i j
    simp only [abs_mul,osc]; /-> ⊢ |vB p i j| * |x.1 ^ 2 - qm i| + |vC p i j| * |x.2 - zm j| ≤ |vB p i j| * wr i + |vC p i j| * (hz j / 2) -/ gcongr _*?_+_*?_ <;> simp only [abs_le,qm,wr,zm,hz] <;> clear * - r s y z this <;> constructor <;> nlinarith
  --> Y : (vM p i j - osc p i j ^ 2 / eta p i j) * (∫ (x : ℝ × ℝ), u x ∂(IR F I).m.prod (IZ F J).m) ^ 2 ≤ ∫ (x : ℝ × ℝ), (vM p i j + del p i j x) * u x ^ 2 ∂(IR F I).m.prod (IZ F J).m + max 0 (eta p i j + osc p i j - vM p i j) * (∫ (x : ℝ × ℝ), u x ^ 2 ∂(IR F I).m.prod (IZ F J).m - (∫ (x : ℝ × ℝ), u x ∂(IR F I).m.prod (IZ F J).m) ^ 2)
  --> ⊢ (long)
  rw [← cme] at X Y; simp only [IR,IZ] at X; rw [← KK] at Y
  --> X : ∫ (x : ℝ × ℝ), u x ^ 2 ∂cm F i j ≤ (∫ (x : ℝ × ℝ), u x ∂cm F i j) ^ 2 + (rr (i + 1) - rr i) ^ 2 / 6 * ∫ (x : ℝ × ℝ), v x ^ 2 ∂cm F i j + (zz (j + 1) - zz j) ^ 2 / 6 * ∫ (x : ℝ × ℝ), w x ^ 2 ∂cm F i j
  --> Y : … * (∫ (x : ℝ × ℝ), u x ∂cm F i j) ^ 2 ≤ ∫ (x : ℝ × ℝ), (vM p i j + del p i j x) * u x ^ 2 ∂cm F i j + KK p i j * (∫ (x : ℝ × ℝ), u x ^ 2 ∂cm F i j - (∫ (x : ℝ × ℝ), u x ∂cm F i j) ^ 2)
  --> ⊢ (long)
  have Z := mul_le_mul_of_nonneg_left (add_le_add Y (mul_le_mul_of_nonneg_left X (show 0≤KK p i j from le_max_left _ _))) (mul_pos (wrp F I) (hzp F J)).le
  rw [← cr,← cz]; lin; simp only [kr,kz,dg,hz] at Z ⊢; push_cast; linear_combination Z
omit F in
lemma nuc (Z : ℝ) {l h q w : ℝ} (L : 0<l) (a : l≤√q) (b : √q≤h) (W : 0<w) : nA Z l h w+nB Z l h w*(q-w)≤ -(Z/√q) := by
  have T := L.trans_le a; have H := T.trans_le b
  --> T : 0 < √q;  H : 0 < h
  have e := sq_sqrt (sqrt_pos.1 T).le
  --> e : √q ^ 2 = q
  generalize √q=t at *; subst e
  --> t : ℝ;  a : l ≤ t;  b : t ≤ h;  T : 0 < t  ⊢ nA Z l h w + nB Z l h w * (t ^ 2 - w) ≤ -(Z / t)
  unfold nA nB; split_ifs with z <;> rw [← sub_nonneg]
  --> z : 0 ≤ Z
  --> ⊢ 0 ≤ -(Z / t) - (Z / (l * h * (l + h)) * (w - l * l - l * h - h * h) + Z / (l * h * (l + h)) * (t ^ 2 - w))
  · rw [← sub_nonneg] at a b
    --> a : 0 ≤ t - l;  b : 0 ≤ h - t
    refine (by positivity : 0≤Z*(t-l)*(h-t)*(t+l+h)/(t*l*h*(l+h))).trans_eq ?_; field_simp; /-> ⊢ Z * (t - l) * (h - t) * (t + l + h) = Z * (-(l * h * (l + h)) - t * (w - l ^ 2 - l * h - h ^ 2 + (t ^ 2 - w))) -/ ring
  --> z : ¬0 ≤ Z  ⊢ 0 ≤ -(Z / t) - (Z / (2 * √w ^ 3) * (-2 * w) + Z / (2 * √w ^ 3) * (t ^ 2 - w))
  · have e := sq_sqrt W.le; have M := sqrt_pos.2 W
    --> e : √w ^ 2 = w;  M : 0 < √w
    generalize √w=m at *; subst e
    --> m : ℝ;  M : 0 < m;  W : 0 < m ^ 2
    --> ⊢ 0 ≤ -(Z / t) - (Z / (2 * m ^ 3) * (-2 * m ^ 2) + Z / (2 * m ^ 3) * (t ^ 2 - m ^ 2))
    refine (mul_nonneg (by linarith : 0≤ -Z) (by positivity : 0≤(t-m)^2*(t+2*m)/(2*t*m^3))).trans_eq ?_; field_simp; /-> ⊢ -(Z * (t - m) ^ 2 * (t + m * 2)) = Z * (-(m ^ 3 * 2) - t * (-(m ^ 2 * 2) + (t ^ 2 - m ^ 2))) -/ ring
def vs (p : ℕ) (s : ℝ) (x : Space) := ∑ t ∈ range (nb p), bc p t*FF (s+bs p t) (‖x-ax (bz p t)‖^2)-FF (s+s) 0/2
def vr (p : ℕ) (x : Space) := ∑ t ∈ range 4, ZZ p t/√(‖x-ax (zn t)‖^2+0.0000005^2)
omit F in
@[fun_prop] lemma vrc (p) : Continuous (vr p) := continuous_finset_sum _ fun _ _ => continuous_const.div (by fun_prop) fun _ => by positivity
omit F in
lemma Phn (t x z) : ‖Ph t x-ax z‖^2=x.1^2+(x.2-z)^2 := by rw [nax]; simp [Ph]; /-> ⊢ (x.1 * cos t) ^ 2 + (x.1 * sin t) ^ 2 = x.1 ^ 2 -/ linear_combination x.1^2*sin_sq_add_cos_sq t
lemma vcel {p i j x} (P : p<2) (I : i<nr) (h : x ∈ cel i j) (θ) : vM p i j+del p i j x≤vs p (sw p i j) (Ph θ x)-vr p (Ph θ x)-mu p := by
  obtain ⟨⟨a,b⟩,c,d⟩ := h
  --> a : rr i < x.1;  b : x.1 ≤ rr (i + 1);  c : zz j < x.2;  d : x.2 ≤ zz (j + 1)
  have r := (rrp F I).1; have := qmp F I
  --> r : 0 ≤ rr i;  this : 0 < qm i
  have A := sum_le_sum fun t (_ : t ∈ range 4) => (nuc (ZZ p t) (l:=lo i j (zn t)) (h:=hi i j (zn t)) (q:=x.1^2+(x.2-zn t)^2+0.0000005^2) (w:=q0 i j (zn t)+0.0000005^2) (by unfold lo; positivity) (by
    --> t : ℕ;  x✝ : t ∈ range 4  ⊢ lo i j (zn t) ≤ √(x.1 ^ 2 + (x.2 - zn t) ^ 2 + 5e-7 ^ 2)
    unfold lo; rw [← sq_abs (x.2-zn t)]; gcongr
    --> ⊢ max 0 (max (zz j - zn t) (zn t - zz (j + 1))) ≤ |x.2 - zn t|
    exact max_le (abs_nonneg _) (max_le (by linarith [le_abs_self (x.2-zn t)]) (by linarith [neg_le_abs (x.2-zn t)]))) (by
    --> t : ℕ;  x✝ : t ∈ range 4  ⊢ √(x.1 ^ 2 + (x.2 - zn t) ^ 2 + 5e-7 ^ 2) ≤ hi i j (zn t)
    unfold hi; gcongr √(?_+?_+_); /-> ⊢ x.1 ^ 2 ≤ rr (i + 1) ^ 2 -/ nlinarith
    --> ⊢ (x.2 - zn t) ^ 2 ≤ max ((zz j - zn t) ^ 2) ((zz (j + 1) - zn t) ^ 2)
    rcases le_total x.2 (zn t) with k|k
    --> k : x.2 ≤ zn t
    exacts [le_max_of_le_left (by nlinarith),le_max_of_le_right (by nlinarith)]) (by unfold q0; positivity)).trans_eq' (c:=nA (ZZ p t) (lo i j (zn t)) (hi i j (zn t)) (q0 i j (zn t)+0.0000005^2)+(x.1^2-qm i+(x.2-zm j)^2)*tN p i j t+(x.2-zm j)*(tN p i j t*(2*(zm j-zn t)))) (by unfold tN q0; /-> t : ℕ;  x✝ : t ∈ range 4  ⊢ (long) -/ ring)
  --> A : ∑ i_1 ∈ range 4, (nA (ZZ p i_1) (lo i j (zn i_1)) (hi i j (zn i_1)) (q0 i j (zn i_1) + 5e-7 ^ 2) + (x.1 ^ 2 - qm i + (x.2 - zm j) ^ 2) * tN p i j i_1 + (x.2 - zm j) * (tN p i j i_1 * (2 * (zm j - zn i_1)))) ≤ ∑ i ∈ range 4, -(ZZ p i / √(x.1 ^ 2 + (x.2 - zn i) ^ 2 + 5e-7 ^ 2))
  have B := sum_le_sum fun t (T : t ∈ range (nb p)) => (mul_le_mul_of_nonneg_left (FFt (sw p i j+bs p t) (x.1^2+(x.2-bz p t)^2) (q0 i j (bz p t))) ((F.2.2.1 p P).1 t (mem_range.1 T)).1).trans_eq' (c:=bc p t*FF (sw p i j+bs p t) (q0 i j (bz p t))+(x.1^2-qm i+(x.2-zm j)^2)*tE p i j t+(x.2-zm j)*(tE p i j t*(2*(zm j-bz p t)))) (by unfold tE q0; /-> t : ℕ;  T : t ∈ range (nb p)  ⊢ (long) -/ ring)
  --> B : ∑ i_1 ∈ range (nb p), (bc p i_1 * FF (sw p i j + bs p i_1) (q0 i j (bz p i_1)) + (x.1 ^ 2 - qm i + (x.2 - zm j) ^ 2) * tE p i j i_1 + (x.2 - zm j) * (tE p i j i_1 * (2 * (zm j - bz p i_1)))) ≤ ∑ i_1 ∈ range (nb p), bc p i_1 * FF (sw p i j + bs p i_1) (x.1 ^ 2 + (x.2 - bz p i_1) ^ 2)
  simp only [sum_add_distrib,← mul_sum,sum_neg_distrib] at A B
  --> A : ∑ x ∈ range 4, nA (ZZ p x) (lo i j (zn x)) (hi i j (zn x)) (q0 i j (zn x) + 5e-7 ^ 2) + (x.1 ^ 2 - qm i + (x.2 - zm j) ^ 2) * ∑ i_1 ∈ range 4, tN p i j i_1 + (x.2 - zm j) * ∑ i_1 ∈ range 4, tN p i j i_1 * (2 * (zm j - zn i_1)) ≤ -∑ x_1 ∈ range 4, ZZ p x_1 / √(x.1 ^ 2 + (x.2 - zn x_1) ^ 2 + 5e-7 ^ 2)
  --> B : ∑ x ∈ range (nb p), bc p x * FF (sw p i j + bs p x) (q0 i j (bz p x)) + (x.1 ^ 2 - qm i + (x.2 - zm j) ^ 2) * ∑ i_1 ∈ range (nb p), tE p i j i_1 + (x.2 - zm j) * ∑ i_1 ∈ range (nb p), tE p i j i_1 * (2 * (zm j - bz p i_1)) ≤ …
  have C : min (vB p i j) 0*(hz j^2/4)≤vB p i j*(x.2-zm j)^2 := (mul_le_mul_of_nonpos_left (by unfold hz zm; nlinarith only [c,d]) (min_le_right _ _)).trans (mul_le_mul_of_nonneg_right (min_le_left _ _) (sq_nonneg _))
  have e1 (t : Fin (nb p)) : tF p i j t=FF (sw p i j+bs p t) (q0 i j (bz p t)) := by simp [tF]
  have e2 (t : Fin (nb p)) : tG p i j t=tE p i j t := by simp only [tG,tE,e1]; rw [FDe]; unfold q0; /-> ⊢ 0 < qm i + (zm j - bz p ↑t) ^ 2 -/ positivity
  simp only [vM,vA,vB,vC,del,vs,vr,Phn,sum_range,e1,e2] at A B C ⊢; linear_combination A+B+C
lemma vout {p} (P : p<2) (θ) (x : ℝ × ℝ) (h : 4000≤x.1 ∨ x.2≤ -4000 ∨ 4000≤x.2) : 0≤vs p (sw p 0 0) (Ph θ x)-vr p (Ph θ x)-mu p := by
  have A : vr p (Ph θ x)≤∑ t ∈ range 4, |ZZ p t|/3990 := sum_le_sum fun t _ => div_le_div₀ (abs_nonneg _) (le_abs_self _) (by norm_num) (le_sqrt_of_sq_le (by
    --> t : ℕ;  x✝ : t ∈ range 4  ⊢ 3990 ^ 2 ≤ ‖Ph θ x - ax (zn t)‖ ^ 2 + 5e-7 ^ 2
    have : -6≤zn t ∧ zn t≤6 := by unfold zn; /-> ⊢ (-6 ≤ if t = 0 then -5.657 else if t = 1 then -1.921 else if t = 2 then 2.648 else 0.43) ∧ (if t = 0 then -5.657 else if t = 1 then -1.921 else if t = 2 then 2.648 else 0.43) ≤ 6 -/ split_ifs <;> norm_num
    rw [Phn]; rcases h with h|h|h
    --> h : 4000 ≤ x.1  ⊢ 3990 ^ 2 ≤ x.1 ^ 2 + (x.2 - zn t) ^ 2 + 5e-7 ^ 2
    · nlinarith [sq_nonneg (x.2-zn t)]
    --> h : x.2 ≤ -4000  ⊢ 3990 ^ 2 ≤ x.1 ^ 2 + (x.2 - zn t) ^ 2 + 5e-7 ^ 2
    · nlinarith [sq_nonneg x.1,sq_nonneg (x.2-zn t+3990)]
    --> h : 4000 ≤ x.2  ⊢ 3990 ^ 2 ≤ x.1 ^ 2 + (x.2 - zn t) ^ 2 + 5e-7 ^ 2
    · nlinarith [sq_nonneg x.1,sq_nonneg (x.2-zn t-3990)]))
  obtain ⟨a,b,c,-⟩ := F.2.2.1 p P
  --> a : ∀ t < nb p, 0 ≤ bc p t ∧ 0 < bs p t;  b : ∑ t ∈ range 4, |ZZ p t| ≤ 50
  --> c : FF (sw p 0 0 + sw p 0 0) 0 / 2 + mu p ≤ -14e-3
  have B := sum_nonneg fun t (T : t ∈ range (nb p)) => mul_nonneg (a t (mem_range.1 T)).1 (FFp (add_pos (show 0<sw p 0 0 from exp_pos _) (a t (mem_range.1 T)).2) (‖Ph θ x-ax (bz p t)‖^2)).le
  --> B : 0 ≤ ∑ i ∈ range (nb p), bc p i * FF (sw p 0 0 + bs p i) (‖Ph θ x - ax (bz p i)‖ ^ 2)
  rw [← sum_div] at A; unfold vs; /-> A : vr p (Ph θ x) ≤ (∑ i ∈ range 4, |ZZ p i|) / 3990  ⊢ 0 ≤ ∑ t ∈ range (nb p), bc p t * FF (sw p 0 0 + bs p t) (‖Ph θ x - ax (bz p t)‖ ^ 2) - FF (sw p 0 0 + sw p 0 0) 0 / 2 - vr p (Ph θ x) - mu p -/ linarith
def UU (u : Space → ℝ) (i j t) := ∫ x, u (Ph t x) ∂cm F i j
lemma UUc {u} (c : Continuous u) (i j) : Continuous (UU F u i j) := cpar (f:=fun p => u (Ph p.1 p.2)) (by unfold Ph; /-> ⊢ Continuous fun p => u ((p.2.1 * cos p.1) • EuclideanSpace.single 0 1 + (p.2.1 * sin p.1) • EuclideanSpace.single 1 1 + p.2.2 • EuclideanSpace.single 2 1) -/ fun_prop)
lemma body {p} (P : p<2) {V} (c : Continuous V) (hV : ∀ i<nr, ∀ j<nz, ∀ x, vs p (sw p i j) x≤V x) {u} (T : u ∈ Test Space) {E} (h : HI (fun x => 0.4999*kin u x+(V x-vr p x-mu p)*u x^2) E) : 0≤E+∑ m ∈ range 3, ew m*∑ k ∈ range (nk p ((m+1)/2)), (SS fun i j => GG p ((m+1)/2) k i j*co m (UU F u i j))^2 := by
  have uc := T.1.continuous
  --> uc : Continuous u
  have dc k : Continuous (pd u k) := (tD T _).1.continuous
  have D {t r z : ℝ → ℝ} {a b d s} (A : HasDerivAt t a s) (B : HasDerivAt r b s) (C : HasDerivAt z d s) : HasDerivAt (fun s => u (Ph (t s) (r s,z s))) ((b*cos (t s)-r s*sin (t s)*a)*pd u 0 (Ph (t s) (r s,z s))+(b*sin (t s)+r s*cos (t s)*a)*pd u 1 (Ph (t s) (r s,z s))+d*pd u 2 (Ph (t s) (r s,z s))) s := by
    have H : HasDerivAt (fun s => Ph (t s) (r s,z s)) _ s := (((B.fun_mul A.cos).smul_const _).fun_add ((B.fun_mul A.sin).smul_const _)).fun_add (C.smul_const _)
    --> H : HasDerivAt (fun s => Ph (t s) (r s, z s)) ((b * cos (t s) + r s * (-sin (t s) * a)) • EuclideanSpace.single 0 1 + (b * sin (t s) + r s * (cos (t s) * a)) • EuclideanSpace.single 1 1 + d • EuclideanSpace.single 2 1) s
    refine ((T.1.differentiable (by simp) _).hasFDerivAt.comp_hasDerivAt s H).congr_deriv ?_
    --> ⊢ (fderiv ℝ u (Ph (t s) (r s, z s))) ((b * cos (t s) + r s * (-sin (t s) * a)) • EuclideanSpace.single 0 1 + (b * sin (t s) + r s * (cos (t s) * a)) • EuclideanSpace.single 1 1 + d • EuclideanSpace.single 2 1) = … + d * pd u 2 (Ph (t s) (r s, z s))
    simp only [map_add,map_smul,smul_eq_mul,pd]; /-> ⊢ … * (fderiv ℝ u (Ph (t s) (r s, z s))) (EuclideanSpace.single 0 1) + … * (fderiv ℝ u (Ph (t s) (r s, z s))) (EuclideanSpace.single 1 1) + d * (fderiv ℝ u (Ph (t s) (r s, z s))) (EuclideanSpace.single 2 1) = … * (fderiv ℝ u (Ph (t s) (r s, z s))) (EuclideanSpace.single 0 1) + … * (fderiv ℝ u (Ph (t s) (r s, z s))) (EuclideanSpace.single 1 1) + d * (fderiv ℝ u (Ph (t s) (r s, z s))) (EuclideanSpace.single 2 1) -/ ring
  let w t (x : ℝ × ℝ) := x.1*(cos t*pd u 1 (Ph t x)-sin t*pd u 0 (Ph t x))
  have wc : Continuous fun p : ℝ × ℝ × ℝ => w p.1 p.2 := by simp only [w,Ph]; /-> ⊢ Continuous fun p => p.2.1 * (cos p.1 * pd u 1 ((p.2.1 * cos p.1) • EuclideanSpace.single 0 1 + (p.2.1 * sin p.1) • EuclideanSpace.single 1 1 + p.2.2 • EuclideanSpace.single 2 1) - sin p.1 * pd u 0 ((p.2.1 * cos p.1) • EuclideanSpace.single 0 1 + (p.2.1 * sin p.1) • EuclideanSpace.single 1 1 + p.2.2 • EuclideanSpace.single 2 1)) -/ fun_prop
  let W i j t := ∫ x, w t x ∂cm F i j
  have Wc i j : Continuous (W i j) := cpar wc
  have Uc := UUc F uc
  --> Uc : ∀ (i j : ℕ), Continuous (UU F u i j)
  refine (modes F P (F.2.2.2.2.2.2.1 p P) (fun i I j J => by have := wrp F I; have := qmp F I; have := hzp F J; unfold cf; positivity) (U:=UU F u) (V:=W) (fun i j => dpar (f:=fun p => u (Ph p.1 p.2)) (by unfold Ph; fun_prop) wc fun t x => (D (hasDerivAt_id' t) (hasDerivAt_const t x.1) (hasDerivAt_const t x.2)).congr_deriv (by simp only [w]; ring)) Wc (by simp [UU,Ph])).trans (add_le_add ?_ le_rfl)
  --> ⊢ (∫ (t : ℝ) in -π..π, (BB p 0 fun i j => UU F u i j t) + SS fun i j => cf i j * W i j t ^ 2) ≤ E
  refine master F h (fun t x o => add_nonneg (by unfold kin; positivity) (mul_nonneg (by linarith [vout F P t x o,hV 0 F.2.1.1 0 F.2.1.2.1 (Ph t x)]) (sq_nonneg _))) (by unfold BB SS; fun_prop) fun t => ?_
  --> t : ℝ
  --> ⊢ ∃ g, (∀ (i j : ℕ), Continuous (g i j)) ∧ (∀ i < nr, ∀ j < nz, ∀ x ∈ cel i j, g i j x ≤ 0.4999 * kin u (Ph t x) + (V (Ph t x) - vr p (Ph t x) - mu p) * u (Ph t x) ^ 2) ∧ ((BB p 0 fun i j => UU F u i j t) + SS fun i j => cf i j * W i j t ^ 2) ≤ SS fun i j => wr i * hz j * ∫ (x : ℝ × ℝ), g i j x ∂cm F i j
  have pc : Continuous (Ph t) := by unfold Ph; /-> ⊢ Continuous fun x => (x.1 * cos t) • EuclideanSpace.single 0 1 + (x.1 * sin t) • EuclideanSpace.single 1 1 + x.2 • EuclideanSpace.single 2 1 -/ fun_prop
  have lc i j : Continuous (del p i j) := by unfold del; fun_prop
  let v x := cos t*pd u 0 (Ph t x)+sin t*pd u 1 (Ph t x)
  have L := plane F P (u:=fun x => u (Ph t x)) (v:=v) (w:=fun x => pd u 2 (Ph t x)) (by fun_prop) (by fun_prop) (by fun_prop) (fun x y => (D (hasDerivAt_const x t) (hasDerivAt_id' x) (hasDerivAt_const x y)).congr_deriv (by simp [v])) (fun x y => (D (hasDerivAt_const y t) (hasDerivAt_const y x) (hasDerivAt_id' y)).congr_deriv (by simp))
  --> L : (BB p 0 fun i j => ∫ (x : ℝ × ℝ), u (Ph t x) ∂cm F i j) ≤ SS fun i j => wr i * hz j * ∫ (x : ℝ × ℝ), 0.4999 * (v x ^ 2 + pd u 2 (Ph t x) ^ 2) + (vM p i j + del p i j x) * u (Ph t x) ^ 2 ∂cm F i j
  refine ⟨fun i j x => 0.4999*(v x^2+pd u 2 (Ph t x)^2)+(vM p i j+del p i j x)*u (Ph t x)^2+0.4999*(2*(W i j t/qm i)*w t x-(W i j t/qm i)^2*x.1^2),by intros; fun_prop,fun i I j J x X => ?_,(add_le_add L le_rfl).trans ?_⟩
  --> i : ℕ;  I : i < nr;  j : ℕ;  J : j < nz;  x : ℝ × ℝ;  X : x ∈ cel i j
  --> ⊢ (fun i j x => 0.4999 * (v x ^ 2 + pd u 2 (Ph t x) ^ 2) + (vM p i j + del p i j x) * u (Ph t x) ^ 2 + 0.4999 * (2 * (W i j t / qm i) * w t x - (W i j t / qm i) ^ 2 * x.1 ^ 2)) i j x ≤ …
  · simp only [kin,Fin.sum_univ_three,v,w]
    --> ⊢ 0.4999 * ((cos t * pd u 0 (Ph t x) + sin t * pd u 1 (Ph t x)) ^ 2 + pd u 2 (Ph t x) ^ 2) + … + 0.4999 * (2 * (W i j t / qm i) * (x.1 * (cos t * pd u 1 (Ph t x) - sin t * pd u 0 (Ph t x))) - (W i j t / qm i) ^ 2 * x.1 ^ 2) ≤ 0.4999 * (pd u 0 (Ph t x) ^ 2 + pd u 1 (Ph t x) ^ 2 + pd u 2 (Ph t x) ^ 2) + …
    linear_combination u (Ph t x)^2*(vcel F P I X t+hV i I j J (Ph t x))+0.4999*sq_nonneg (cos t*pd u 1 (Ph t x)-sin t*pd u 0 (Ph t x)-W i j t/qm i*x.1)+0.4999*(pd u 0 (Ph t x)^2+pd u 1 (Ph t x)^2)*sin_sq_add_cos_sq t
  --> ⊢ ((SS fun i j => wr i * hz j * ∫ (x : ℝ × ℝ), 0.4999 * (v x ^ 2 + pd u 2 (Ph t x) ^ 2) + (vM p i j + del p i j x) * u (Ph t x) ^ 2 ∂cm F i j) + SS fun i j => cf i j * W i j t ^ 2) ≤ SS fun i j => wr i * hz j * ∫ (x : ℝ × ℝ), (fun i j x => 0.4999 * (v x ^ 2 + pd u 2 (Ph t x) ^ 2) + (vM p i j + del p i j x) * u (Ph t x) ^ 2 + 0.4999 * (2 * (W i j t / qm i) * w t x - (W i j t / qm i) ^ 2 * x.1 ^ 2)) i j x ∂cm F i j
  · simp only [SS,← sum_add_distrib]; refine SSle fun i I j J => le_of_eq ?_
    --> i : ℕ;  I : i < nr;  j : ℕ;  J : j < nz
    --> ⊢ … + cf i j * W i j t ^ 2 = wr i * hz j * ∫ (x : ℝ × ℝ), … ∂cm F i j
    lin; rw [(mom F I J).1,show ∫ x, w t x ∂cm F i j=W i j t from rfl,cf]
    have := qmp F I; field_simp; /-> this : 0 < qm i  ⊢ (long) -/ ring
def UL (i j : ℕ) : Test Space →ₗ[ℝ] C(ℝ,ℝ) :=
  { toFun := fun u => ⟨UU F u.1 i j,UUc F u.2.1.continuous i j⟩
    map_add' := fun u v => ContinuousMap.ext fun t => integral_add (ci (u.2.1.continuous.comp (f:=Ph t) (by unfold Ph; fun_prop))) (ci (v.2.1.continuous.comp (f:=Ph t) (by unfold Ph; fun_prop)))
    map_smul' := fun c u => ContinuousMap.ext fun t => integral_const_mul c _ }
def ell (m : ℕ) (G : ℕ → ℕ → ℝ) : Test Space →ₗ[ℝ] ℝ := ∑ i ∈ range nr, ∑ j ∈ range nz, G i j • (cok m).comp (UL F i j)
lemma elle (m G u) : ell F m G u=SS fun i j => G i j*co m (UU F u.1 i j) := by simp [ell,UL,SS,cok]
lemma ellR {m} (M : m ∈ range 3) (G) : ∃ g : Space → ℝ, MemLp g 2 ∧ ∫ x, g x^2≤(SS fun i j => G i j^2/(wr i*hz j))/ew m ∧ ∀ u, ell F m G u=∫ x, g x*u.1 x := by
  have mp (p : ℕ × ℕ) (h : p ∈ range nr ×ˢ range nz) : 0<wr p.1*hz p.2 := by simp at h; /-> h : p.1 < nr ∧ p.2 < nz -/ exact mul_pos (wrp F h.1) (hzp F h.2)
  have N : 0≤SS fun i j => G i j^2/(wr i*hz j) := by rw [SS,← sum_product']; /-> ⊢ 0 ≤ ∑ x ∈ range nr ×ˢ range nz, G x.1 x.2 ^ 2 / (wr x.1 * hz x.2) -/ exact sum_nonneg fun p h => div_nonneg (sq_nonneg _) (mp p h).le
  have e := ewp m
  --> e : 0 < ew m
  refine riesz _ (by positivity) fun u => ?_
  --> u : ↥(Test Space)
  --> ⊢ (ell F m G) u ^ 2 ≤ (SS fun i j => G i j ^ 2 / (wr i * hz j)) / ew m * ∫ (x : Space), ↑u x ^ 2
  have uc := u.2.1.continuous; have Uc := UUc F uc
  --> uc : Continuous ↑u;  Uc : ∀ (i j : ℕ), Continuous (UU F (↑u) i j)
  have A := master F (HI.of (tL u.2).integrable_sq) (fun _ _ _ => sq_nonneg _) (H:=fun t => SS fun i j => wr i*hz j*UU F u.1 i j t^2) (by unfold SS; fun_prop) fun t => ⟨fun _ _ x => u.1 (Ph t x)^2,by intros; unfold Ph; fun_prop,by simp,SSle fun i I j J => mul_le_mul_of_nonneg_left (jen (by unfold Ph; fun_prop)) (mul_pos (wrp F I) (hzp F J)).le⟩
  --> A : (∫ (t : ℝ) in -π..π, SS fun i j => wr i * hz j * UU F (↑u) i j t ^ 2) ≤ ∫ (x : Space), ↑u x ^ 2
  rw [SSi (by intros; fun_prop)] at A
  --> A : (SS fun i j => ∫ (t : ℝ) in -π..π, wr i * hz j * UU F (↑u) i j t ^ 2) ≤ ∫ (x : Space), ↑u x ^ 2
  have B : ew m*(SS fun i j => wr i*hz j*co m (UU F u.1 i j)^2)≤∫ x, u.1 x^2 := by
    simp only [SS,mul_sum]; refine (SSle fun i I j J => ?_).trans A
    --> i : ℕ;  I : i < nr;  j : ℕ;  J : j < nz
    --> ⊢ ew m * (wr i * hz j * co m (UU F (↑u) i j) ^ 2) ≤ ∫ (t : ℝ) in -π..π, wr i * hz j * UU F (↑u) i j t ^ 2
    rw [intervalIntegral.integral_const_mul,mul_left_comm]; refine mul_le_mul_of_nonneg_left ?_ (mul_pos (wrp F I) (hzp F J)).le
    --> ⊢ ew m * co m (UU F (↑u) i j) ^ 2 ≤ ∫ (x : ℝ) in -π..π, UU F (↑u) i j x ^ 2
    have : 0≤df (UU F u.1 i j) := by rw [dfe (Uc i j)]; /-> ⊢ 0 ≤ ∫ (t : ℝ) in -π..π, rs (UU F (↑u) i j) t ^ 2 -/ exact intervalIntegral.integral_nonneg (by linarith [pi_pos]) fun _ _ => sq_nonneg _
    exact (single_le_sum (f:=fun m => ew m*co m (UU F u.1 i j)^2) (fun m _ => mul_nonneg (ewp m).le (sq_nonneg _)) M).trans (sub_nonneg.1 this)
  refine le_trans ?_ (mul_le_mul_of_nonneg_left B (by positivity))
  --> ⊢ (ell F m G) u ^ 2 ≤ … * (ew m * SS fun i j => wr i * hz j * co m (UU F (↑u) i j) ^ 2)
  rw [← mul_assoc,div_mul_cancel₀ _ e.ne',elle]; simp only [SS,← sum_product']
  --> ⊢ (∑ x ∈ range nr ×ˢ range nz, G x.1 x.2 * co m (UU F (↑u) x.1 x.2)) ^ 2 ≤ (∑ x ∈ range nr ×ˢ range nz, G x.1 x.2 ^ 2 / (wr x.1 * hz x.2)) * ∑ x ∈ range nr ×ˢ range nz, wr x.1 * hz x.2 * co m (UU F (↑u) x.1 x.2) ^ 2
  refine sum_sq_le_sum_mul_sum_of_sq_le_mul _ (fun p h => div_nonneg (sq_nonneg _) (mp p h).le) (fun p h => mul_nonneg (mp p h).le (sq_nonneg _)) fun p h => ?_
  --> p : ℕ × ℕ;  h : p ∈ range nr ×ˢ range nz
  --> ⊢ (G p.1 p.2 * co m (UU F (↑u) p.1 p.2)) ^ 2 ≤ G p.1 p.2 ^ 2 / (wr p.1 * hz p.2) * (wr p.1 * hz p.2 * co m (UU F (↑u) p.1 p.2) ^ 2)
  rw [← mul_assoc,div_mul_cancel₀ _ (mp p h).ne',mul_pow]
end

lemma onsager (F : Facts) {p} (P : p<2) : ∃ V : Space → ℝ, Continuous V ∧ (∀ i<nr, ∀ j<nz, ∀ x, vs p (sw p i j) x≤V x) ∧ ∀ x : Cf, (∀ i j, i≠j → x j≠x i) → ∑ i, V (x i)-bE p≤(∑ i, ∑ j, 1/‖x j-x i‖)/2 := by
  have N : (range nr ×ˢ range nz).Nonempty := ⟨(0,0),by simp [F.2.1.1,F.2.1.2.1]⟩
  have c s : Continuous (FF s) := by rw [funext (FFe s)]; /-> ⊢ Continuous fun x => ∫ (t : ℝ) in 0..1, 2 / √(π * s) * rexp (-(x / s) * t ^ 2) -/ fun_prop
  refine ⟨fun x => sup' _ N fun c => vs p (sw p c.1 c.2) x,Continuous.finset_sup'_apply N fun _ _ => by unfold vs; fun_prop,fun i I j J x => le_sup' (fun c : ℕ × ℕ => vs p (sw p c.1 c.2) x) (b:=(i,j)) (by simp [I,J]),fun x h => ?_⟩
  --> x : Cf;  h : ∀ (i j : Fin 17), i ≠ j → x j ≠ x i
  --> ⊢ ∑ i, (fun x => (range nr ×ˢ range nz).sup' N fun c => vs p (sw p c.1 c.2) x) (x i) - bE p ≤ (∑ i, ∑ j, 1 / ‖x j - x i‖) / 2
  have this i : ∃ s>0, (sup' _ N fun c => vs p (sw p c.1 c.2) (x i))=vs p s (x i) := by
    obtain ⟨c,-,e⟩ := exists_mem_eq_sup' N fun c => vs p (sw p c.1 c.2) (x i); /-> c : ℕ × ℕ;  e : ((range nr ×ˢ range nz).sup' N fun c => vs p (sw p c.1 c.2) (x i)) = vs p (sw p c.1 c.2) (x i) -/ exact ⟨_,exp_pos _,e⟩
  --> this : ∀ (i : Fin 17), ∃ s > 0, ((range nr ×ˢ range nz).sup' N fun c => vs p (sw p c.1 c.2) (x i)) = vs p s (x i)
  choose s S e using this
  --> s : Fin 17 → ℝ;  S : ∀ (i : Fin 17), s i > 0
  --> e : ∀ (i : Fin 17), ((range nr ×ˢ range nz).sup' N fun c => vs p (sw p c.1 c.2) (x i)) = vs p (s i) (x i)
  simp only [e]
  --> ⊢ ∑ x_1, vs p (s x_1) (x x_1) - bE p ≤ (∑ i, ∑ j, 1 / ‖x j - x i‖) / 2
  have A := FFpsd ((univ : Finset (Fin 17)).disjSum (range (nb p))) (Sum.elim (fun _ => -1) (bc p)) (Sum.elim s (bs p)) (Sum.elim x fun t => ax (bz p t)) (by rintro (i|t) m; exact S i; /-> t : ℕ;  m : Sum.inr t ∈ univ.disjSum (range (nb p))  ⊢ 0 < Sum.elim s (bs p) (Sum.inr t) -/ exact ((F.2.2.1 p P).1 t (by simpa using m)).2)
  --> A : 0 ≤ ∑ i ∈ univ.disjSum (range (nb p)), ∑ j ∈ univ.disjSum (range (nb p)), Sum.elim (fun x => -1) (bc p) i * Sum.elim (fun x => -1) (bc p) j * FF (Sum.elim s (bs p) i + Sum.elim s (bs p) j) (‖Sum.elim x (fun t => ax (bz p t)) i - Sum.elim x (fun t => ax (bz p t)) j‖ ^ 2)
  have B := sum_le_sum fun i (_ : i ∈ univ) => sum_le_sum fun j (_ : j ∈ univ) => show FF (s i+s j) (‖x i-x j‖^2)≤1/‖x j-x i‖+if i=j then FF (s i+s i) 0 else 0 by
    split_ifs with k; simp [k]; rw [add_zero,norm_sub_rev]; /-> k : ¬i = j  ⊢ FF (s i + s j) (‖x j - x i‖ ^ 2) ≤ 1 / ‖x j - x i‖ -/ exact FFle (add_pos (S i) (S j)) (norm_pos_iff.2 (sub_ne_zero.2 (h i j k)))
  --> B : ∑ i, ∑ i_1, FF (s i + s i_1) (‖x i - x i_1‖ ^ 2) ≤ ∑ i, ∑ i_1, (1 / ‖x i_1 - x i‖ + if i = i_1 then FF (s i + s i) 0 else 0)
  have n a b : ‖ax a-ax b‖^2=(a-b)^2 := by rw [nax]; /-> ⊢ (ax a).ofLp 0 ^ 2 + (ax a).ofLp 1 ^ 2 + ((ax a).ofLp 2 - b) ^ 2 = (a - b) ^ 2 -/ simp [ax]
  simp only [sum_disjSum,Sum.elim_inl,Sum.elim_inr,sum_add_distrib,sum_ite_eq,mem_univ,if_true,n,neg_mul,mul_neg,one_mul,mul_one,neg_neg,sum_neg_distrib,norm_sub_rev (ax _) (x _),add_comm (bs _ _) (s _),sum_comm (s:=range (nb p)) (t:=(univ : Finset (Fin 17)))] at A B
  --> A : 0 ≤ -(-∑ x_1, ∑ x_2, FF (s x_1 + s x_2) (‖x x_1 - x x_2‖ ^ 2) + ∑ y, ∑ x_1 ∈ range (nb p), bc p x_1 * FF (s y + bs p x_1) (‖x y - ax (bz p x_1)‖ ^ 2)) + (-∑ x_1, ∑ x_2 ∈ range (nb p), bc p x_2 * FF (s x_1 + bs p x_2) (‖x x_1 - ax (bz p x_2)‖ ^ 2) + ∑ x ∈ range (nb p), ∑ x_1 ∈ range (nb p), bc p x * bc p x_1 * FF (bs p x + bs p x_1) ((bz p x - bz p x_1) ^ 2))
  --> B : ∑ i, ∑ i_1, FF (s i + s i_1) (‖x i - x i_1‖ ^ 2) ≤ ∑ x_1, ∑ x_2, 1 / ‖x x_2 - x x_1‖ + ∑ x, FF (s x + s x) 0
  simp only [vs,bE,sum_sub_distrib,← sum_div]; /-> ⊢ ∑ x_1, ∑ t ∈ range (nb p), bc p t * FF (s x_1 + bs p t) (‖x x_1 - ax (bz p t)‖ ^ 2) - (∑ i, FF (s i + s i) 0) / 2 - (∑ t ∈ range (nb p), ∑ u ∈ range (nb p), bc p t * bc p u * FF (bs p t + bs p u) ((bz p t - bz p u) ^ 2)) / 2 ≤ (∑ i, ∑ j, 1 / ‖x j - x i‖) / 2 -/ linarith
lemma reg (Z : ℝ) {r d : ℝ} (R : 0< r) (D : 0<d) : Z*(1/r)≤Z/√(r^2+d^2)+|Z| *d/r^2 := by
  have a : r≤√(r^2+d^2) := le_sqrt_of_sq_le (by nlinarith)
  have b : √(r^2+d^2)≤ r+d := sqrt_le_iff.2 ⟨by positivity,by nlinarith⟩
  generalize √(r^2+d^2)=t at *; have T := R.trans_le a
  --> t : ℝ;  a : r ≤ t;  b : t ≤ r + d;  T : 0 < t  ⊢ Z * (1 / r) ≤ Z / t + |Z| * d / r ^ 2
  have c : 1/r-1/t≤d/r^2 := by field_simp; /-> ⊢ r * (t - r) ≤ t * d -/ nlinarith
  linear_combination mul_le_mul (le_abs_self Z) c (sub_nonneg.2 (one_div_le_one_div_of_le R a)) (abs_nonneg _)
def vz (p : ℕ) (x : Space) := ∑ t ∈ range 4, ZZ p t*(1/‖x-ax (zn t)‖)
def obs (x : Cf) := ∑ i, 1/‖x i-ax (-1.921)‖
lemma obsI {ψ} (T : ψ ∈ Test Cf) : HI (fun x => obs x*ψ x^2) (mean obs ψ) := .of (by
  --> ⊢ Integrable (fun x => obs x * ψ x ^ 2) volume
  simp only [obs,sum_mul]; /-> ⊢ Integrable (fun x => ∑ i, 1 / ‖x i - ax (-1.921)‖ * ψ x ^ 2) volume -/ exact integrable_finset_sum _ fun i _ => couI T i (fun _ => _) continuous_const fun _ _ => rfl)
lemma densI {ψ} (T : ψ ∈ Test Cf) : Integrable (eden (coulomb nuclei) ψ) := by
  have A (i j) : Integrable fun x : Cf => 1/‖x j-x i‖*ψ x^2 := by
    by_cases e : i=j; /-> e : i = j -/ simp [e]
    --> e : ¬i = j
    exact couI T j (· i) (by fun_prop) fun y x => by rw [← insU j y 0 x]; /-> y : Rs;  x : Space  ⊢ Function.update (ins j y 0) j x i = ins j y 0 i -/ exact Function.update_of_ne e _ _
  have B := HI.sum univ fun i _ => HI.sum (range 4) fun t _ => (HI.of (couI T i (fun _ => ax (zn t)) continuous_const fun _ _ => rfl)).mul (Z0 t)
  --> B : HI (fun x => ∑ i, ∑ i_1 ∈ range 4, Z0 i_1 * (1 / ‖x i - ax (zn i_1)‖ * ψ x ^ 2)) (∑ i, ∑ i_1 ∈ range 4, Z0 i_1 * ∫ (x : Cf), 1 / ‖x i - ax (zn i_1)‖ * ψ x ^ 2)
  refine (HI.sum univ fun i _ => HI.sum univ fun k _ => (HI.of (f:=fun x => PD ψ i k x^2) (tL (tD T _)).integrable_sq).mul (1/2)).1.add ((((HI.sum univ fun i _ => HI.sum univ fun j _ => HI.of (A i j)).mul (1/2)).sub B).cg (fun x => ?_) rfl).1
  --> x : Cf
  --> ⊢ 1 / 2 * ∑ i, ∑ i_1, 1 / ‖x i_1 - x i‖ * ψ x ^ 2 - ∑ i, ∑ i_1 ∈ range 4, Z0 i_1 * (1 / ‖x i - ax (zn i_1)‖ * ψ x ^ 2) = coulomb nuclei x * ψ x ^ 2
  simp only [coul,vn,← mul_assoc,← sum_mul]; /-> ⊢ (1 / 2 * ∑ i, ∑ i_1, 1 / ‖x i_1 - x i‖) * ψ x ^ 2 - (∑ i, ∑ i_1 ∈ range 4, Z0 i_1 * (1 / ‖x i - ax (zn i_1)‖)) * ψ x ^ 2 = ((∑ i, ∑ j, 1 / ‖x j - x i‖) / 2 - ∑ i, ∑ t ∈ range 4, Z0 t * (1 / ‖x i - ax (zn t)‖)) * ψ x ^ 2 -/ ring
lemma lower (F : Facts) {p} (P : p<2) {ψ} (T : ψ ∈ Test Cf) (A : Pauli 9 ψ) (n : ∫ x, ψ x^2=1) : eL p≤(∫ x, eden (coulomb nuclei) ψ x)-lam p*mean obs ψ := by
  obtain ⟨V,c,hV,O⟩ := onsager F P
  --> V : Space → ℝ;  c : Continuous V;  hV : ∀ i < nr, ∀ j < nz, ∀ (x : Space), vs p (sw p i j) x ≤ V x
  --> O : ∀ (x : Cf), (∀ (i j : Fin 17), i ≠ j → x j ≠ x i) → ∑ i, V (x i) - bE p ≤ (∑ i, ∑ j, 1 / ‖x j - x i‖) / 2
  have one (u : Test Space) (I : Integrable fun x => 1/2*kin u.1 x+(V x-vz p x-mu p)*u.1 x^2) : 0≤(∫ x, 1/2*kin u.1 x+(V x-vz p x-mu p)*u.1 x^2)+∑ m ∈ range 3, ew m*∑ k ∈ range (nk p ((m+1)/2)), ell F m (GG p ((m+1)/2) k) u^2 := by
    have uc := u.2.1.continuous
    --> uc : Continuous ↑u
    have K := HI.of (kinI u.2)
    --> K : HI (kin ↑u) (∫ (x : Space), kin (↑u) x)
    have J := (K.mul 0.4999).add (HI.of (tI u.2 (w:=fun x => (V x-vr p x-mu p)*u.1 x^2) (by fun_prop) (by simp +contextual)))
    --> J : HI (fun x => 0.4999 * kin (↑u) x + (V x - vr p x - mu p) * ↑u x ^ 2) ((0.4999 * ∫ (x : Space), kin (↑u) x) + ∫ (x : Space), (V x - vr p x - mu p) * ↑u x ^ 2)
    simp only [elle]; refine (body F P c hV u.2 J).trans (add_le_add ?_ le_rfl)
    --> ⊢ (0.4999 * ∫ (x : Space), kin (↑u) x) + ∫ (x : Space), (V x - vr p x - mu p) * ↑u x ^ 2 ≤ ∫ (x : Space), …
    choose v l H using fun t => hardy u.2 (ax (zn t))
    --> v : ℕ → ℝ;  l : ∀ (t : ℕ), v t ≤ 4 * ∫ (x : Space), kin (↑u) x
    --> H : ∀ (t : ℕ), HI (fun x => ↑u x ^ 2 / ‖x - ax (zn t)‖ ^ 2) (v t)
    have L := (J.add (K.mul 0.0001)).lea ((HI.of I).add ((HI.sum (range 4) fun t _ => (H t).mul |ZZ p t|).mul 0.0000005)) (by
      --> ⊢ ∀ᵐ (x : Space), 0.4999 * kin (↑u) x + (V x - vr p x - mu p) * ↑u x ^ 2 + 1e-4 * kin (↑u) x ≤ … + 5e-7 * ∑ i ∈ range 4, |ZZ p i| * (↑u x ^ 2 / ‖x - ax (zn i)‖ ^ 2)
      filter_upwards [ae_all_iff.2 fun t : ℕ => volume.ae_ne (ax (zn t))] with x h
      --> x : Space;  h : ∀ (i : ℕ), x ≠ ax (zn i)
      have R t := reg (ZZ p t) (d:=0.0000005) (norm_pos_iff.2 (sub_ne_zero.2 (h t))) (by norm_num)
      --> R : ∀ (t : ℕ), ZZ p t * (1 / ‖x - ax (zn t)‖) ≤ ZZ p t / √(‖x - ax (zn t)‖ ^ 2 + 5e-7 ^ 2) + |ZZ p t| * 5e-7 / ‖x - ax (zn t)‖ ^ 2
      simp only [vr,vz,sum_range_succ,sum_range_zero]; linear_combination u.1 x^2*(R 0+R 1+R 2+R 3))
    --> L : ((0.4999 * ∫ (x : Space), kin (↑u) x) + ∫ (x : Space), (V x - vr p x - mu p) * ↑u x ^ 2) + 1e-4 * ∫ (x : Space), kin (↑u) x ≤ (∫ (x : Space), 1 / 2 * kin (↑u) x + (V x - vz p x - mu p) * ↑u x ^ 2) + 5e-7 * ∑ i ∈ range 4, |ZZ p i| * v i
    have M := sum_le_sum fun t (_ : t ∈ range 4) => mul_le_mul_of_nonneg_left (l t) (abs_nonneg (ZZ p t))
    --> M : ∑ i ∈ range 4, |ZZ p i| * v i ≤ ∑ i ∈ range 4, |ZZ p i| * (4 * ∫ (x : Space), kin (↑u) x)
    rw [← sum_mul] at M
    --> M : ∑ i ∈ range 4, |ZZ p i| * v i ≤ (∑ i ∈ range 4, |ZZ p i|) * (4 * ∫ (x : Space), kin (↑u) x)
    linarith [mul_le_mul_of_nonneg_right (F.2.2.1 p P).2.1 (K.nn fun _ => by unfold kin; /-> x✝ : Space  ⊢ 0 ≤ ∑ k, pd (↑u) k x✝ ^ 2 -/ positivity)]
  let f i (x : Cf) := 1/2*∑ k, PD ψ i k x^2+(V (x i)-vz p (x i)-mu p)*ψ x^2
  have uc := T.1.continuous
  --> uc : Continuous ψ
  have I i : Integrable (f i) := by
    have a : Integrable fun x : Cf => (V (x i)-mu p)*ψ x*ψ x := Continuous.integrable_of_hasCompactSupport (by fun_prop) T.2.mul_left
    refine (((((HI.sum univ fun k _ => HI.of (f:=fun x => PD ψ i k x^2) (tL (tD T _)).integrable_sq).mul (1/2)).add (.of a)).sub (HI.sum (range 4) fun t _ => (HI.of (couI T i (fun _ => ax (zn t)) continuous_const fun _ _ => rfl)).mul (ZZ p t))).cg (fun x => ?_) rfl).1
    --> x : Cf
    --> ⊢ 1 / 2 * ∑ i_1, PD ψ i i_1 x ^ 2 + (V (x i) - mu p) * ψ x * ψ x - ∑ i_1 ∈ range 4, ZZ p i_1 * (1 / ‖x i - ax (zn i_1)‖ * ψ x ^ 2) = f i x
    simp only [f,vz,← mul_assoc,← sum_mul]; /-> ⊢ … - (∑ i_1 ∈ range 4, ZZ p i_1 * (1 / ‖x i - ax (zn i_1)‖)) * ψ x ^ 2 = 1 / 2 * ∑ k, PD ψ i k x ^ 2 + (V (x i) - ∑ t ∈ range 4, ZZ p t * (1 / ‖x i - ax (zn t)‖) - mu p) * ψ x ^ 2 -/ ring
  have Q m (M : m ∈ range 3) k : ∃ v : Fin 17 → ℝ, (∀ i, HI (fun y => ell F m (GG p ((m+1)/2) k) ⟨_,tS T i y⟩^2) (v i)) ∧ ew m*∑ i, v i≤2*gn p ((m+1)/2) k := by
    obtain ⟨g,a,b,e⟩ := ellR F M (GG p ((m+1)/2) k)
    --> g : Space → ℝ;  a : MemLp g 2 volume
    --> b : ∫ (x : Space), g x ^ 2 ≤ (SS fun i j => GG p ((m + 1) / 2) k i j ^ 2 / (wr i * hz j)) / ew m
    --> e : ∀ (u : ↥(Test Space)), (ell F m (GG p ((m + 1) / 2) k)) u = ∫ (x : Space), g x * ↑u x
    obtain ⟨r,s⟩ := fermi T (tL T) n A a
    --> r : ∀ (i : Fin 17), Integrable (fun y => (∫ (x : Space), g x * ψ (ins i y x)) ^ 2) volume
    --> s : ∑ i, ∫ (y : Rs), (∫ (x : Space), g x * ψ (ins i y x)) ^ 2 ≤ 2 * ∫ (x : Space), g x ^ 2
    simp only [e]; refine ⟨_,fun i => .of (r i),?_⟩
    --> ⊢ ew m * ∑ i, ∫ (x : Rs), (∫ (x_1 : Space), g x_1 * ψ (ins i x x_1)) ^ 2 ≤ 2 * gn p ((m + 1) / 2) k
    rw [le_div_iff₀ (ewp m)] at b; change _≤gn _ _ _ at b
    --> b : (∫ (x : Space), g x ^ 2) * ew m ≤ gn p ((m + 1) / 2) k
    linarith [mul_le_mul_of_nonneg_left s (ewp m).le]
  --> Q : ∀ m ∈ range 3, ∀ (k : ℕ), ∃ v, (∀ (i : Fin 17), HI (fun y => (ell F m (GG p ((m + 1) / 2) k)) ⟨fun x => ψ (ins i y x), ⋯⟩ ^ 2) (v i)) ∧ ew m * ∑ i, v i ≤ 2 * gn p ((m + 1) / 2) k
  choose! v H l using Q
  --> v : ℕ → ℕ → Fin 17 → ℝ
  --> H : ∀ m ∈ range 3, ∀ (k : ℕ) (i : Fin 17), HI (fun y => (ell F m (GG p ((m + 1) / 2) k)) ⟨fun x => ψ (ins i y x), ⋯⟩ ^ 2) (v m k i)
  --> l : ∀ m ∈ range 3, ∀ (k : ℕ), ew m * ∑ i, v m k i ≤ 2 * gn p ((m + 1) / 2) k
  have X := sum_nonneg fun i (_ : i ∈ univ) => HI.lea (f:=fun _ => 0) (v:=0) (by simp [HI]) (((HI.of (I i)).sl i).add (HI.sum (range 3) fun m M => (HI.sum (range (nk p ((m+1)/2))) fun k _ => H m M k i).mul (ew m))) (by
    --> i : Fin 17;  x✝ : i ∈ univ
    --> ⊢ ∀ᵐ (x : Rs), 0 ≤ (∫ (x_1 : Space), f i (ins i x x_1)) + ∑ i_1 ∈ range 3, ew i_1 * ∑ i_2 ∈ range (nk p ((i_1 + 1) / 2)), (ell F i_1 (GG p ((i_1 + 1) / 2) i_2)) ⟨fun x_1 => ψ (ins i x x_1), ⋯⟩ ^ 2
    filter_upwards [((HI.of (I i)).comp (volume_preserving_piFinSuccAbove (fun _ => Space) i).symm).1.prod_left_ae] with y (h : Integrable fun x => f i (ins i y x))
    --> y : Rs;  h : Integrable (fun x => f i (ins i y x)) volume
    --> ⊢ 0 ≤ (∫ (x : Space), f i (ins i y x)) + ∑ i_1 ∈ range 3, ew i_1 * ∑ i_2 ∈ range (nk p ((i_1 + 1) / 2)), … ⟨fun x => ψ (ins i y x), ⋯⟩ ^ 2
    have := one ⟨_,tS T i y⟩
    --> this : Integrable (fun x => 1 / 2 * kin (↑⟨fun x => ψ (ins i y x), ⋯⟩) x + (V x - vz p x - mu p) * ↑⟨fun x => ψ (ins i y x), ⋯⟩ x ^ 2) volume → 0 ≤ (∫ (x : Space), 1 / 2 * kin (↑⟨fun x => ψ (ins i y x), ⋯⟩) x + (V x - vz p x - mu p) * ↑⟨fun x => ψ (ins i y x), ⋯⟩ x ^ 2) + ∑ m ∈ range 3, ew m * ∑ k ∈ range (nk p ((m + 1) / 2)), (ell F m (GG p ((m + 1) / 2) k)) ⟨fun x => ψ (ins i y x), ⋯⟩ ^ 2
    simp only [f,insS,kin,pdS T] at this h ⊢; exact this h)
  --> X : 0 ≤ ∑ i, ((∫ (x : Cf), f i x) + ∑ i_1 ∈ range 3, ew i_1 * ∑ i_2 ∈ range (nk p ((i_1 + 1) / 2)), v i_1 i_2 i)
  have Y := sum_le_sum fun m M => sum_le_sum fun k (_ : k ∈ range (nk p ((m+1)/2))) => l m M k
  --> Y : ∑ i ∈ range 3, ∑ i_1 ∈ range (nk p ((i + 1) / 2)), ew i * ∑ i_2, v i i_1 i_2 ≤ ∑ i ∈ range 3, ∑ i_1 ∈ range (nk p ((i + 1) / 2)), 2 * gn p ((i + 1) / 2) i_1
  rw [sum_add_distrib,sum_comm] at X
  --> X : 0 ≤ (∑ x, ∫ (x_1 : Cf), f x x_1) + ∑ y ∈ range 3, ∑ x, ew y * ∑ i ∈ range (nk p ((y + 1) / 2)), v y i x
  simp only [← mul_sum,sum_comm (s:=(univ : Finset (Fin 17))) (t:=range _)] at X Y
  --> X : 0 ≤ (∑ x, ∫ (x_1 : Cf), f x x_1) + ∑ x ∈ range 3, ew x * ∑ y ∈ range (nk p ((x + 1) / 2)), ∑ x_1, v x y x_1
  --> Y : ∑ x ∈ range 3, ew x * ∑ i ∈ range (nk p ((x + 1) / 2)), ∑ i_1, v x i i_1 ≤ 2 * ∑ i ∈ range 3, ∑ i_1 ∈ range (nk p ((i + 1) / 2)), gn p ((i + 1) / 2) i_1
  have Z := ((HI.sum univ fun i _ => HI.of (I i)).add (HI.mul ⟨(tL T).integrable_sq,n⟩ (17*mu p-bE p))).lea ((HI.of (densI T)).sub ((obsI T).mul (lam p))) (by
    --> ⊢ ∀ᵐ (x : Cf), ∑ i, f i x + (17 * mu p - bE p) * ψ x ^ 2 ≤ eden (coulomb nuclei) ψ x - lam p * (obs x * ψ x ^ 2)
    have ae (i j : Fin 17) : ∀ᵐ x : Cf, i≠j → x j≠x i := by
      by_cases e : i=j; simp [e]
      --> e : ¬i = j
      have := Measure.addHaar_submodule (volume : Measure Cf) (LinearMap.eqLocus (LinearMap.proj j : Cf →ₗ[ℝ] Space) (LinearMap.proj i)) fun h => by
        --> h : (LinearMap.proj j).eqLocus (LinearMap.proj i) = ⊤  ⊢ False
        have := Submodule.eq_top_iff'.1 h (Pi.single j (EuclideanSpace.single 0 1)); /-> this : Pi.single j (EuclideanSpace.single 0 1) ∈ (LinearMap.proj j).eqLocus (LinearMap.proj i) -/ simp [e] at this
      --> this : volume ↑((LinearMap.proj j).eqLocus (LinearMap.proj i)) = 0
      exact (measure_eq_zero_iff_ae_notMem.1 this).mono fun x a _ => a
    filter_upwards [ae_all_iff.2 fun i => ae_all_iff.2 (ae i)] with x h
    --> x : Cf;  h : ∀ (i i_1 : Fin 17), i ≠ i_1 → x i_1 ≠ x i
    have e y : vz p y=vn y+lam p*(1/‖y-ax (-1.921)‖) := by simp [vz,vn,ZZ,sum_range_succ,zn]; /-> ⊢ Z0 0 * ‖y - ax (-5.657)‖⁻¹ + (Z0 1 + lam p) * ‖y - ax (-1.921)‖⁻¹ + Z0 2 * ‖y - ax 2.648‖⁻¹ + Z0 3 * ‖y - ax 0.43‖⁻¹ = Z0 0 * ‖y - ax (-5.657)‖⁻¹ + Z0 1 * ‖y - ax (-1.921)‖⁻¹ + Z0 2 * ‖y - ax 2.648‖⁻¹ + Z0 3 * ‖y - ax 0.43‖⁻¹ + lam p * ‖y - ax (-1.921)‖⁻¹ -/ ring
    simp only [f,eden,coul,obs,e,sum_add_distrib,sum_sub_distrib,← mul_sum,← sum_mul,sum_const,card_univ,Fintype.card_fin,nsmul_eq_mul]
    --> ⊢ 1 / 2 * ∑ i, ∑ k, PD ψ i k x ^ 2 + (∑ x_1, V (x x_1) - (∑ x_1, vn (x x_1) + lam p * ∑ i, 1 / ‖x i - ax (-1.921)‖) - ↑17 * mu p) * ψ x ^ 2 + (17 * mu p - bE p) * ψ x ^ 2 ≤ 1 / 2 * ∑ i, ∑ i_1, PD ψ i i_1 x ^ 2 + ((∑ i, ∑ j, 1 / ‖x j - x i‖) / 2 - ∑ x_1, vn (x x_1)) * ψ x ^ 2 - lam p * ((∑ i, 1 / ‖x i - ax (-1.921)‖) * ψ x ^ 2)
    push_cast; /-> ⊢ 1 / 2 * ∑ i, ∑ k, PD ψ i k x ^ 2 + (… - 17 * mu p) * ψ x ^ 2 + (17 * mu p - bE p) * ψ x ^ 2 ≤ … -/ linear_combination ψ x^2*O x h)
  --> Z : (∑ i, ∫ (x : Cf), f i x) + (17 * mu p - bE p) * 1 ≤ (∫ (x : Cf), eden (coulomb nuclei) ψ x) - lam p * mean obs ψ
  unfold eL; /-> ⊢ 17 * mu p - bE p - 2 * ∑ m ∈ range 3, ∑ k ∈ range (nk p ((m + 1) / 2)), gn p ((m + 1) / 2) k ≤ … -/ linarith
abbrev MM := molecule 17 9 nuclei
lemma ene {ψ} (s : MM.IsState ψ) : MM.energy ψ=(∫ x, eden (coulomb nuclei) ψ x)+nuclearRepulsion nuclei := by
  have T : ψ ∈ Test Cf := ⟨s.1,s.2.1⟩
  refine (((HI.of (densI T)).add (HI.mul ⟨(tL T).integrable_sq,s.2.2.2⟩ (nuclearRepulsion nuclei))).cg (fun x => ?_) (by ring)).2
  --> x : Cf
  --> ⊢ eden (coulomb nuclei) ψ x + nuclearRepulsion nuclei * ψ x ^ 2 = kinetic MM.mass ψ x + MM.potential x * ψ x ^ 2
  simp only [eden,kinetic,molecule,PD,← mul_sum,← sum_div]; /-> ⊢ 1 / 2 * ∑ i, ∑ i_1, (fderiv ℝ ψ x) (Pi.single i (EuclideanSpace.single i_1 1)) ^ 2 + coulomb nuclei x * ψ x ^ 2 + nuclearRepulsion nuclei * ψ x ^ 2 = (∑ i, ∑ i_1, (fderiv ℝ ψ x) (Pi.single i (EuclideanSpace.single i_1 1)) ^ 2) / (2 * 1) + (coulomb nuclei x + nuclearRepulsion nuclei) * ψ x ^ 2 -/ ring
open Filter Topology in
lemma upper (F : Facts) {e} (h : eU<e) : ∃ ψ, MM.IsState ψ ∧ ∫ x, eden (coulomb nuclei) ψ x<e := by
  obtain ⟨ψ,N,E,s,A,p,l,n,d,H⟩ := trial F
  --> ψ : Cf → ℝ;  N E : ℝ;  s : ContDiff ℝ (↑⊤) ψ;  A : Pauli 9 ψ;  p : 0 < N;  l : E ≤ eU
  --> n : HI (fun x => ψ x ^ 2) N
  --> d : ∀ (i : Fin 17) (k : Fin 3), Integrable (fun x => PD ψ i k x ^ 2) volume
  --> H : HI (fun x => ∑ i, ∑ k, 1 / 2 * PD ψ i k x ^ 2 + coulomb nuclei x * ψ x ^ 2) (N * E)
  obtain ⟨f,a,b,c⟩ := cutoff (V:=coulomb nuclei) s A n d H
  --> f : ℝ → Cf → ℝ;  a : ∀ (t : ℝ), t ≠ 0 → f t ∈ Test Cf ∧ Pauli 9 (f t)
  --> b : Tendsto (fun t => ∫ (x : Cf), f t x ^ 2) (𝓝 0) (𝓝 N)
  --> c : Tendsto (fun t => ∫ (x : Cf), eden (coulomb nuclei) (f t) x) (𝓝 0) (𝓝 (N * E))
  have ev := (b.eventually_const_lt p).and ((c.div b p.ne').eventually_lt_const (u:=e) (by rw [mul_div_cancel_left₀ _ p.ne']; /-> ⊢ E < e -/ linarith))
  --> ev : ∀ᶠ (x : ℝ) in 𝓝 0, 0 < ∫ (x_1 : Cf), f x x_1 ^ 2 ∧ ((fun t => ∫ (x : Cf), eden (coulomb nuclei) (f t) x) / fun t => ∫ (x : Cf), f t x ^ 2) x < e
  obtain ⟨t,⟨q,r⟩,z⟩ := ((ev.filter_mono (nhdsWithin_le_nhds (s:={0}ᶜ))).and self_mem_nhdsWithin).exists
  --> t : ℝ;  z : t ∉ {0};  q : 0 < ∫ (x : Cf), f t x ^ 2
  --> r : ((fun t => ∫ (x : Cf), eden (coulomb nuclei) (f t) x) / fun t => ∫ (x : Cf), f t x ^ 2) t < e
  obtain ⟨T,B⟩ := a t z
  --> T : f t ∈ Test Cf;  B : Pauli 9 (f t)
  obtain ⟨k,K⟩ : ∃ k : ℝ, k^2=(∫ x, f t x^2)⁻¹ := ⟨_,sq_sqrt (inv_pos.2 q).le⟩
  have S := (Test Cf).smul_mem k T
  --> S : k • f t ∈ Test Cf
  refine ⟨k • f t,⟨S.1,S.2,fun i j a b x => by simp [B i j a b],by simp [mul_pow,integral_const_mul,K,q.ne']⟩,?_⟩
  --> ⊢ ∫ (x : Cf), eden (coulomb nuclei) (k • f t) x < e
  have this x : eden (coulomb nuclei) (k • f t) x=k^2*eden (coulomb nuclei) (f t) x := by
    simp only [eden,PD,fderiv_const_smul (T.1.differentiable (by simp) x),ContinuousLinearMap.smul_apply,Pi.smul_apply,smul_eq_mul,mul_pow,← mul_sum]; /-> ⊢ 1 / 2 * (k ^ 2 * ∑ i, ∑ i_1, (fderiv ℝ (f t) x) (Pi.single i (EuclideanSpace.single i_1 1)) ^ 2) + coulomb nuclei x * (k ^ 2 * f t x ^ 2) = k ^ 2 * (1 / 2 * ∑ i, ∑ i_1, (fderiv ℝ (f t) x) (Pi.single i (EuclideanSpace.single i_1 1)) ^ 2 + coulomb nuclei x * f t x ^ 2) -/ ring
  simp only [this,integral_const_mul]; /-> ⊢ k ^ 2 * ∫ (a : Cf), eden (coulomb nuclei) (f t) a < e -/ rwa [K,inv_mul_eq_div]
lemma final (F : Facts) {a b} (l : lam 0<0) (r : 0<lam 1) (A : a<(eU-eL 0)/lam 0) (B : (eU-eL 1)/lam 1<b) : Claim a ∧ ¬Claim b := by
  obtain ⟨c,B,C⟩ := exists_between B
  --> c : ℝ;  B : (eU - eL 1) / lam 1 < c;  C : c < b
  rw [lt_div_iff_of_neg l] at A; rw [div_lt_iff₀ r] at B
  --> A : eU - eL 0 < a * lam 0;  B : eU - eL 1 < c * lam 1
  have L p (P : p<2) {ψ} (s : MM.IsState ψ) := lower F P ⟨s.1,s.2.1⟩ s.2.2.1 s.2.2.2
  --> L : ∀ p < 2, ∀ {ψ : (Fin 17 → Space) → ℝ}, MM.IsState ψ → eL p ≤ (∫ (x : Cf), eden (coulomb nuclei) ψ x) - lam p * mean obs ψ
  have bd : BddBelow (MM.energy '' {ψ | MM.IsState ψ}) := ⟨eL 1+nuclearRepulsion nuclei,by
    --> ⊢ eL 1 + nuclearRepulsion nuclei ∈ lowerBounds (MM.energy '' {ψ | MM.IsState ψ})
    rintro _ ⟨ψ,s,rfl⟩
    --> ψ : (Fin 17 → Space) → ℝ;  s : ψ ∈ {ψ | MM.IsState ψ}  ⊢ eL 1 + nuclearRepulsion nuclei ≤ MM.energy ψ
    linarith [ene s,L 1 (by omega) s,mul_nonneg r.le ((obsI ⟨s.1,s.2.1⟩).nn fun _ => by unfold obs; /-> x✝ : Cf  ⊢ 0 ≤ (∑ i, 1 / ‖x✝ i - ax (-1.921)‖) * ψ x✝ ^ 2 -/ positivity)]⟩
  obtain ⟨e,e0,e1,e2⟩ : ∃ e, eU<e ∧ e≤eL 0+a*lam 0 ∧ e≤eL 1+c*lam 1 := ⟨_,lt_min (by linarith) (by linarith),min_le_left _ _,min_le_right _ _⟩
  obtain ⟨φ,s,u⟩ := upper F e0
  --> φ : (Fin 17 → Space) → ℝ;  s : MM.IsState φ;  u : ∫ (x : Cf), eden (coulomb nuclei) φ x < e
  have g : MM.groundEnergy≤MM.energy φ := csInf_le bd ⟨φ,s,rfl⟩
  obtain ⟨ε,p,K⟩ : ∃ ε>0, ∀ ψ, MM.IsState ψ → MM.energy ψ≤MM.groundEnergy+ε → a≤ mean obs ψ ∧ mean obs ψ≤c := ⟨e+nuclearRepulsion nuclei-MM.groundEnergy,by linarith [ene s],fun ψ t h => ⟨(mul_le_mul_right_of_neg l).1 (by linarith [ene t,L 0 (by omega) t]),le_of_mul_le_mul_right (by linarith [ene t,L 1 (by omega) t]) r⟩⟩
  let S := {a | ∃ ε>0, ∀ ψ, MM.IsState ψ → MM.energy ψ≤MM.groundEnergy+ε → a≤ mean obs ψ}
  have m : a ∈ S := ⟨ε,p,fun ψ s h => (K ψ s h).1⟩
  have U : ∀ x ∈ S, x≤c := fun x ⟨d,q,h⟩ => by
    --> x : ℝ;  x✝ : x ∈ S;  d : ℝ;  q : d > 0
    --> h : ∀ (ψ : (Fin 17 → Space) → ℝ), MM.IsState ψ → MM.energy ψ ≤ MM.groundEnergy + d → x ≤ mean obs ψ
    --> ⊢ x ≤ c
    obtain ⟨_,⟨ψ,t,rfl⟩,k⟩ := exists_lt_of_csInf_lt (s:=MM.energy '' {ψ | MM.IsState ψ}) ⟨_,φ,s,rfl⟩ (lt_min (lt_add_of_pos_right MM.groundEnergy p) (lt_add_of_pos_right _ q))
    --> ψ : (Fin 17 → Space) → ℝ;  t : ψ ∈ {ψ | MM.IsState ψ}
    --> k : MM.energy ψ < min (MM.groundEnergy + ε) (sInf (MM.energy '' {ψ | MM.IsState ψ}) + d)
    rw [lt_min_iff] at k; /-> k : MM.energy ψ < MM.groundEnergy + ε ∧ MM.energy ψ < sInf (MM.energy '' {ψ | MM.IsState ψ}) + d -/ exact (h ψ t k.2.le).trans (K ψ t k.1.le).2
  exact ⟨le_csSup (s:=S) ⟨c,U⟩ m,not_le.2 ((csSup_le ⟨a,m⟩ U).trans_lt C)⟩
theorem main : Facts → Claim (3.1406) ∧ ¬Claim (13.3277) := fun F => by
  --> ⊢ Claim 3.1406 ∧ ¬Claim 13.3277
  obtain ⟨a,b,c,d⟩ := F.2.2.2.2.2.1
  --> a : lam 0 < 0;  b : 0 < lam 1;  c : 3.1406 < (eU - eL 0) / lam 0;  d : (eU - eL 1) / lam 1 < 13.3277
  exact final F a b c d
```
